# Confined CHHe₂⁵⁺: bounds proved in Lean

## Problem

I want rigorous lower and upper bounds on the ground-state energy of CHHe₂⁵⁺ in a planar arrangement under confinement, in hartree. A hard wall, on which the wave function vanishes, keeps the electrons inside an ellipsoid about the origin, with semi-axes of 1.3, 5.3 and 0.8 bohr along x, y and z. Otherwise the Hamiltonian is the nonrelativistic Coulomb one, with fixed point nuclei, and the energy includes their repulsion. The Lean file below gives their positions in bohr.

## Result

The exact value is between -47.027 and -22.884. The bounds differ by 51% of the size of the lower one.

## The claim in Lean 4

```lean
import Mathlib

open MeasureTheory

abbrev Space := EuclideanSpace ℝ (Fin 3)

/-- `N` quantum particles: their masses, their potential energy, and a condition on their wave function. -/
structure Particles (N : ℕ) where
  mass : Fin N → ℝ
  potential : (Fin N → Space) → ℝ
  Allowed : ((Fin N → Space) → ℝ) → Prop

def Particles.IsState {N : ℕ} (S : Particles N) (ψ : (Fin N → Space) → ℝ) : Prop :=
  ContDiff ℝ (⊤ : ℕ∞) ψ ∧ HasCompactSupport ψ ∧ S.Allowed ψ ∧ ∫ x, ψ x ^ 2 = 1

noncomputable def kinetic {N : ℕ} (mass : Fin N → ℝ) (ψ : (Fin N → Space) → ℝ)
    (x : Fin N → Space) : ℝ :=
  ∑ i, ∑ k, fderiv ℝ ψ x (Pi.single i (EuclideanSpace.single k 1)) ^ 2 / (2 * mass i)

noncomputable def Particles.energy {N : ℕ} (S : Particles N) (ψ : (Fin N → Space) → ℝ) : ℝ :=
  ∫ x, (kinetic S.mass ψ x + S.potential x * ψ x ^ 2)

noncomputable def Particles.groundEnergy {N : ℕ} (S : Particles N) : ℝ :=
  sInf (S.energy '' {ψ | S.IsState ψ})

/-- The Pauli principle for electrons, of which the first `up` have spin up and the rest spin down. -/
def Pauli {N : ℕ} (up : ℕ) (ψ : (Fin N → Space) → ℝ) : Prop :=
  ∀ i j : Fin N, i ≠ j → (i.val < up ↔ j.val < up) → ∀ x, ψ (x ∘ Equiv.swap i j) = -ψ x

/-- The Coulomb energy of electrons at `x`, among nuclei given as (charge, position). -/
noncomputable def coulomb {N : ℕ} (nuclei : List (ℝ × Space)) (x : Fin N → Space) : ℝ :=
  ∑ i, ((∑ j ∈ Finset.Iio i, 1 / ‖x i - x j‖) - (nuclei.map fun n => n.1 / ‖x i - n.2‖).sum)

/-- The Coulomb repulsion of the nuclei, with each pair counted once. -/
noncomputable def nuclearRepulsion : List (ℝ × Space) → ℝ
  | [] => 0
  | n :: rest => (rest.map fun m => n.1 * m.1 / ‖n.2 - m.2‖).sum + nuclearRepulsion rest

/-- `N` electrons, `up` of them with spin up, among fixed nuclei. -/
noncomputable def molecule (N up : ℕ) (nuclei : List (ℝ × Space)) : Particles N where
  mass _ := 1
  potential x := coulomb nuclei x + nuclearRepulsion nuclei
  Allowed := Pauli up

/-- The same particles, with a further condition on their wave function. -/
def Particles.restrict {N : ℕ} (S : Particles N) (P : ((Fin N → Space) → ℝ) → Prop) : Particles N :=
  { S with Allowed := fun ψ => S.Allowed ψ ∧ P ψ }

/-- The same particles, with `V` added to their potential energy. -/
def Particles.perturb {N : ℕ} (S : Particles N) (V : (Fin N → Space) → ℝ) : Particles N :=
  { S with potential := fun x => S.potential x + V x }

/-- The energy levels, by the min-max principle. They are counted from 0, with multiplicity. -/
noncomputable def Particles.level {N : ℕ} (S : Particles N) (k : ℕ) : ℝ :=
  sInf {E | ∃ ψ : Fin (k + 1) → (Fin N → Space) → ℝ, ∀ c : Fin (k + 1) → ℝ, ∑ a, c a ^ 2 = 1 →
    S.IsState (∑ a, c a • ψ a) ∧ S.energy (∑ a, c a • ψ a) ≤ E}

noncomputable def mean {N : ℕ} (f ψ : (Fin N → Space) → ℝ) : ℝ :=
  ∫ x, f x * ψ x ^ 2

/-- The value of `A` in the ground state, or its least value if there are several: the lower limit of
`A ψ` as the energy of `ψ` tends to the lowest. -/
noncomputable def Particles.groundValue {N : ℕ} (S : Particles N) (A : ((Fin N → Space) → ℝ) → ℝ) : ℝ :=
  sSup {a | ∃ ε > 0, ∀ ψ, S.IsState ψ → S.energy ψ ≤ S.groundEnergy + ε → a ≤ A ψ}

/-- The same particles, kept inside `region` by a hard wall. -/
def Particles.confine {N : ℕ} (S : Particles N) (region : Set Space) : Particles N :=
  S.restrict fun ψ => ∀ x, ψ x ≠ 0 → ∀ i, x i ∈ region

noncomputable def nuclei : List (ℝ × Space) :=
  [(6, !₂[-0.046, -0.4, 0]), (2, !₂[0.273, 1.465, 0]), (2, !₂[-0.012, -2.218, 0]),
   (1, !₂[-0.247, 3.906, 0])]

def region : Set Space :=
  {r | (r 0 / 1.3) ^ 2 + (r 1 / 5.3) ^ 2 + (r 2 / 0.8) ^ 2 < 1}

noncomputable def quantity : ℝ :=
  ((molecule 6 3 nuclei).confine region).groundEnergy

def Claim (bound : ℝ) : Prop :=
  bound ≤ quantity
```

## Numerical facts

These assertions were checked in ball arithmetic. The proof assumes them, as the proposition `Facts` about exact real numbers, with their definitions in the namespace `Numerics`. A body of `...` stands for an array in the certificate.

```python
def P(i:Nat)->Real: ...
def NZ(a:Nat)->Real:
    return real(6) if a==0 else real(2) if a==1 else real(2) if a==2 else real(1)
def NX(a:Nat,k:Nat)->Real:
    return (real(-0.046) if a==0 else real(0.273) if a==1 else real(-0.012) if a==2 else real(-0.247)) if k==0 else (real(-0.4) if a==0 else real(1.465) if a==1 else real(-2.218) if a==2 else real(3.906)) if k==1 else real(0)
NR=sum(NZ(a)*NZ(b)/sqrt(sum((NX(a,k)-NX(b,k))**2 for k in range(3))) for a in range(4) for b in range(a))
assert 0<P(1) and 0<P(2) and 0<P(3) and all(0<=P(4+k) and 0<=P(7+k) and 0<P(40+k) for k in range(3)) and all(0<P(33+k) for k in range(4))

def ml(a:Real,b:Real,c:Real,d:Real)->Real:
    return min(min(a*c,a*d),min(b*c,b*d))
def mh(a:Real,b:Real,c:Real,d:Real)->Real:
    return max(max(a*c,a*d),max(b*c,b*d))
tau=0.0000123

cpi=2/sqrt(pi)
def mg(l0:Real,u0:Real,l1:Real,u1:Real,l2:Real,u2:Real)->Real:
    a0=l0-NX(0,0)
    b0=u0-NX(0,0)
    a1=max(max(a0,-b0),0)**2
    b1=max(-a0,b0)**2
    a2=l1-NX(0,1)
    b2=u1-NX(0,1)
    a3=max(max(a2,-b2),0)**2
    b3=max(-a2,b2)**2
    a4=a1+a3
    b4=b1+b3
    a5=l2-NX(0,2)
    b5=u2-NX(0,2)
    a6=max(max(a5,-b5),0)**2
    b6=max(-a5,b5)**2
    a7=a4+a6
    b7=b4+b6
    a8=sqrt(a7) if tau**2<a7 else 0
    b8=sqrt(b7)
    a9=l0-NX(1,0)
    b9=u0-NX(1,0)
    a10=max(max(a9,-b9),0)**2
    b10=max(-a9,b9)**2
    a11=l1-NX(1,1)
    b11=u1-NX(1,1)
    a12=max(max(a11,-b11),0)**2
    b12=max(-a11,b11)**2
    a13=a10+a12
    b13=b10+b12
    a14=l2-NX(1,2)
    b14=u2-NX(1,2)
    a15=max(max(a14,-b14),0)**2
    b15=max(-a14,b14)**2
    a16=a13+a15
    b16=b13+b15
    a17=sqrt(a16) if tau**2<a16 else 0
    b17=sqrt(b16)
    a18=l0-NX(2,0)
    b18=u0-NX(2,0)
    a19=max(max(a18,-b18),0)**2
  … (the rest is unrolled code or a table)
def sql(a:Real,b:Real)->Real:
    return max(max(a,-b),0)**2
def bad(d:Nat,l0:Real,u0:Real,l1:Real,u1:Real,l2:Real,u2:Real)->Nat:
    return 1 if d==0 else 0 if 1.00000001<sql(l0,u0)/1.69+sql(l1,u1)/28.09+sql(l2,u2)/0.64 else 0 if 0<mg(l0,u0,l1,u1,l2,u2) else bad(d-1,l0,(l0+u0)/2,l1,u1,l2,u2)+bad(d-1,(l0+u0)/2,u0,l1,u1,l2,u2) if d%3==0 else bad(d-1,l0,u0,l1,(l1+u1)/2,l2,u2)+bad(d-1,l0,u0,(l1+u1)/2,u1,l2,u2) if d%3==1 else bad(d-1,l0,u0,l1,u1,l2,(l2+u2)/2)+bad(d-1,l0,u0,l1,u1,(l2+u2)/2,u2)
def gr(i:Nat,o:Real)->Real:
    return i/4-o
assert all(bad(50,gr(i,1.375),gr(i+1,1.375),gr(j,5.5),gr(j+1,5.5),gr(k,0.875),gr(k+1,0.875))==0 for j in range(44) for i in range(11) for k in range(7))
def sof(m:Real,r:Real)->Real:
    return cpi*m*boys(0,m**2*r)
DD=sum(P(37+a)*sof(1/sqrt(P(40+a)+P(40+b)),(P(43+2*a)-P(43+2*b))**2+(P(44+2*a)-P(44+2*b))**2)*P(37+b) for a in range(3) for b in range(3))/2

def FA(k:Nat,p:Nat)->Real: ...
def FB(k:Nat,p:Nat)->Real: ...
def FD(k:Nat,p:Nat,n:Nat)->Real: ...
def GG(s:Nat,k:Nat,a:Nat)->Real: ...
def sz(s:Nat)->Nat: ...
def FC(k:Nat,p:Nat,n:Nat)->Real:
    return (FA(k,p)*FB(k,p)*FD(k,p,n) if n<5 else 0)-((FA(k,p)+FB(k,p))*FD(k,p,n-1) if 0<n and n<6 else 0)+(FD(k,p,n-2) if 1<n else 0)
@table(2,3,36,7)
def FE(d:Nat,k:Nat,p:Nat,n:Nat)->Real:
    return FC(k,p,n)*real(n)**d
def PI(d:Nat,k:Nat,p:Nat,q:Nat,a:Real,b:Real)->Real:
    @table(13)
    def mo(n:Nat)->Real:
        return (b**(n+1)-a**(n+1))/(real(n)+1)
    return sum(FE(d,k,p,n)*FE(d,k,q,m)*mo((n-d)+(m-d)) for n in range(7) for m in range(7))
def MI(d:Nat,k:Nat,p:Nat,q:Nat,a:Real,b:Real)->Real:
    lo=max(max(FA(k,p),FA(k,q)),a)
    return PI(d,k,p,q,lo,max(lo,min(min(FB(k,p),FB(k,q)),b)))
@table(2,3,36,36)
def OV(d:Nat,k:Nat,p:Nat,q:Nat)->Real:
    return MI(d,k,p,q,FA(k,p),FB(k,p))
def MM(s:Nat,k:Nat,p:Nat,q:Nat,a:Nat)->Real:
    return MI(0,k,p,q,GG(s,k,a),GG(s,k,a+1)) if q<p+1 else 0
assert all(FA(k,p)<FB(k,p) for k in range(3) for p in range(36))
assert all(max(-FA(0,p),FB(0,p))**2/1.69+max(-FA(1,p),FB(1,p))**2/28.09+max(-FA(2,p),FB(2,p))**2/0.64<1 for p in range(36))
assert all(GG(s,k,0)< -6 and 6<GG(s,k,sz(s)) and all(GG(s,k,a)<GG(s,k,a+1) for a in range(sz(s))) for s in range(5) for k in range(3))

def CC(i:Nat,p:Nat)->Real: ...
def nt(s:Nat)->Nat: ...
def GW(s:Nat,t:Nat)->Real: ...
def GT(s:Nat,t:Nat)->Real: ...
def ga(s:Nat,t:Nat,r:Real)->Real:
    return exp(-(GT(s,t)**2*r))
def KR(s:Nat,r:Real)->Real:
    return sum(GW(s,t)**2*ga(s,t,r**2) for t in range(nt(s)))
def rg(i:Nat)->Real:
    return 12*(i/1000000)**4
def SS(p:Nat,q:Nat)->Real:
    return prod(OV(0,k,p,q) for k in range(3))
@table(3,3)
def WW(i:Nat,j:Nat)->Real:
    return sum(CC(j,p)*sum(SS(p,q)*CC(i,q) for q in range(36)) for p in range(36))-sum(WW(k,j)*WW(k,i)/WW(k,k) for k in range(i))
@table(3,36)
def UU(i:Nat,p:Nat)->Real:
    return (CC(i,p)-sum(WW(k,i)/sqrt(WW(k,k))*UU(k,p) for k in range(i)))/sqrt(WW(i,i))
@table(3,3,36,36)
def cf(i:Nat,j:Nat,p:Nat,q:Nat)->Real:
    return UU(i,p)*UU(j,q)+(UU(i,q)*UU(j,p) if q<p else 0)
def kn(s:Nat,t:Nat,k:Nat,a:Nat)->Real:
    return ga(0,t,max(-(GG(s,k,a)-NX(s,k)),GG(s,k,a+1)-NX(s,k))**2)
def ke(t:Nat,k:Nat,a:Nat,b:Nat)->Real:
    return ga(1,t,max(max(GG(4,k,a)-GG(4,k,b+1),-(GG(4,k,a+1)-GG(4,k,b))),0)**2)
def VN(s:Nat)->Real:
    @table(3,36,36,sz(s))
    def m(k:Nat,p:Nat,q:Nat,a:Nat)->Real:
        return MM(s,k,p,q,a)
    @table(nt(0),3,sz(s))
    def v(t:Nat,k:Nat,a:Nat)->Real:
        return kn(s,t,k,a)
    return sum(GW(0,t)**2*sum(cf(i,i,p,q)*prod(sum(v(t,k,a)*m(k,p,q,a) for a in range(sz(s))) for k in range(3)) for p in range(36) for q in range(p+1)) for i in range(3) for t in range(nt(0)))
@table(3,36,36,sz(4))
def M4(k:Nat,p:Nat,q:Nat,a:Nat)->Real:
    return MM(4,k,p,q,a)
@table(nt(1),3,sz(4),sz(4))
def KE(t:Nat,k:Nat,a:Nat,b:Nat)->Real:
    return ke(t,k,a,b)
@table(nt(1),36,36,3,sz(4))
def CV(t:Nat,p:Nat,q:Nat,k:Nat,a:Nat)->Real:
    return sum(KE(t,k,a,b)*M4(k,p,q,b) for b in range(sz(4))) if q<p+1 else 0
@table(nt(1),36,36,36,36)
def QQ(t:Nat,r:Nat,s:Nat,p:Nat,q:Nat)->Real:
    return prod(sum(CV(t,r,s,k,a)*M4(k,p,q,a) for a in range(sz(4))) for k in range(3)) if s<r+1 and q<p+1 else 0
def ER(i:Nat,j:Nat,k:Nat,l:Nat)->Real:
    return sum(GW(1,t)**2*sum(cf(k,l,r,s)*sum(cf(i,j,p,q)*QQ(t,r,s,p,q) for p in range(36) for q in range(p+1)) for r in range(36) for s in range(r+1)) for t in range(nt(1)))
TK=sum(UU(i,p)*sum(prod(OV(1 if k==j else 0,k,p,q) for k in range(3))/2 for j in range(3))*UU(i,q) for i in range(3) for p in range(36) for q in range(36))
EU=1.008*(2*TK)+NR-2*sum(NZ(s)*VN(s) for s in range(4))+sum(2*ER(i,i,j,j)-ER(i,j,j,i) for i in range(3) for j in range(3))
assert all(0<WW(i,i) for i in range(3))
assert all(KR(0,rg(i))*rg(i+1)<1 and rg(i+1)<0.0002+KR(1,rg(i+1))*rg(i)**2 for i in range(1000000))

assert abs(P(0))<=1
assert -47.027<=show(6*P(49)-3/4*P(1)**2*P(0)**2-DD+NR)
assert show(EU)< -22.884
```

The certificate's arrays, by value or by size: P: 50; FA: 3 × 36; FB: 3 × 36; FD: 3 × 36 × 5; GG: 5 × 3 × 6001; sz = [3000, 1000, 1000, 200, 160]; CC: 3 × 36; nt = [26, 12]; GW: 2 × 40; GT: 2 × 40.

The calls to `show` printed:

```text
[-47.02691451009035506642644 +/- 4.28e-24]
[-22.88443118434481876211150 +/- 2.60e-16]
```

## Proof

Comments that start with `-->` or `/->` are Lean's own output: what is new in the first goal and its hypotheses before the next tactic, apart from very long entries. In them, … is a subterm that hasn't changed since that goal or hypothesis was last shown.

```lean
-- Left out here: 1207 repetitive declarations (Config, unit, unitOf, …, Facts).
section
noncomputable section
namespace L
open QM Numerics Finset
def C (a:ℕ) : Space := !₂[NX a 0,NX a 1,NX a 2]
lemma nuc : nuclei = nucleiOf 4 NZ NX := rfl
lemma nr : nuclearRepulsion nuclei = NR := by rw [nuc,nuclearRepulsion_nucleiOf]; rfl
lemma nv (y:Space) : (nuclei.map fun n => n.1/‖y-n.2‖).sum = ∑ a∈range 4, NZ a/‖y-C a‖ := by rw [nuc,sum_nucleiOf]; /-> ⊢ ∑ a ∈ range 4, (NZ a, !₂[NX a 0, NX a 1, NX a 2]).1 / ‖y - (NZ a, !₂[NX a 0, NX a 1, NX a 2]).2‖ = ∑ a ∈ range 4, NZ a / ‖y - C a‖ -/ rfl
lemma nrm (x y:Space) : ‖x-y‖ = √(∑ k,(x k-y k)^2) := by simp [EuclideanSpace.norm_eq]
def s (k:Fin 3) (x:Space) := x k-P (10+k)
def ch (x:Space) := P 0*Real.exp (-∑ k:Fin 3, s k x^2*(P (4+k)+P (7+k)*s k x^2))
def l (k:Fin 3) (x:Space) := s k x*(2*P (4+k)+4*P (7+k)*s k x^2)
def l' (k:Fin 3) (x:Space) := 2*P (4+k)+12*P (7+k)*s k x^2
@[fun_prop] lemma chs : ContDiff ℝ (⊤:ℕ∞) ch := by unfold ch s; /-> ⊢ ContDiff ℝ ↑⊤ fun x => P 0 * Real.exp (-∑ k, (x.ofLp k - P (10 + ↑k)) ^ 2 * (P (4 + ↑k) + P (7 + ↑k) * (x.ofLp k - P (10 + ↑k)) ^ 2)) -/ fun_prop
@[fun_prop] lemma chd : Differentiable ℝ ch := by unfold ch s; /-> ⊢ Differentiable ℝ fun x => P 0 * Real.exp (-∑ k, (x.ofLp k - P (10 + ↑k)) ^ 2 * (P (4 + ↑k) + P (7 + ↑k) * (x.ofLp k - P (10 + ↑k)) ^ 2)) -/ fun_prop
@[fun_prop] lemma ld (k) : Differentiable ℝ (l k) := by unfold l s; /-> ⊢ Differentiable ℝ fun x => (x.ofLp k - P (10 + ↑k)) * (2 * P (4 + ↑k) + 4 * P (7 + ↑k) * (x.ofLp k - P (10 + ↑k)) ^ 2) -/ fun_prop
lemma pc (k j:Fin 3) (x:Space) : pd (unit k) (fun y:Space=>y j) x = if j=k then 1 else 0 := by
  rw [pd_coord]; try simp [unit]
lemma dch (k) : pd (unit k) ch = fun x => -(l k x*ch x) := by
  ext x; unfold ch l s
  --> x : Space
  --> ⊢ pd (unit k) (fun x => P 0 * Real.exp (-∑ k, (x.ofLp k - P (10 + ↑k)) ^ 2 * (P (4 + ↑k) + P (7 + ↑k) * (x.ofLp k - P (10 + ↑k)) ^ 2))) x = -((x.ofLp k - P (10 + ↑k)) * (2 * P (4 + ↑k) + 4 * P (7 + ↑k) * (x.ofLp k - P (10 + ↑k)) ^ 2) * (P 0 * Real.exp (-∑ k, (x.ofLp k - P (10 + ↑k)) ^ 2 * (P (4 + ↑k) + P (7 + ↑k) * (x.ofLp k - P (10 + ↑k)) ^ 2))))
  simp (disch:=fun_prop) only [pd_mul,pd_exp,pd_neg,Fin.sum_univ_three,pd_add,pd_pow,pd_sub,pd_const,pc]
  fin_cases k <;> simp [-mul_eq_mul_left_iff] <;> ring
lemma dl (k x) : pd (unit k) (l k) x = l' k x := by
  unfold l l' s
  --> ⊢ pd (unit k) (fun x => (x.ofLp k - P (10 + ↑k)) * (2 * P (4 + ↑k) + 4 * P (7 + ↑k) * (x.ofLp k - P (10 + ↑k)) ^ 2)) x = 2 * P (4 + ↑k) + 12 * P (7 + ↑k) * (x.ofLp k - P (10 + ↑k)) ^ 2
  simp (disch:=fun_prop) only [pd_mul,pd_add,pd_pow,pd_sub,pd_const,pc]
  --> ⊢ ((if True then 1 else 0) - 0) * … + (x.ofLp k - P (10 + ↑k)) * (0 * P (4 + ↑k) + 2 * 0 + ((0 * P (7 + ↑k) + 4 * 0) * (x.ofLp k - P (10 + ↑k)) ^ 2 + 4 * P (7 + ↑k) * (↑2 * (x.ofLp k - P (10 + ↑k)) ^ (2 - 1) * ((if True then 1 else 0) - 0)))) = …
  simp; /-> ⊢ 2 * P (4 + ↑k) + … + (x.ofLp k - P (10 + ↑k)) * (4 * P (7 + ↑k) * (2 * (x.ofLp k - P (10 + ↑k)))) = … -/ ring
def ee (a:ℕ) (r:ℝ) := P (29+a)*Real.exp (-P (33+a)*r)
def g (a:ℕ) (r:ℝ) := P (25+a)+ee a r
def g' (a:ℕ) (r:ℝ) := -P (33+a)*ee a r
def T (k:Fin 3) (x:Space) := (x k-P (22+k))^2
def q (k:Fin 3) (x:Space) := (x k-P (22+k))*(P (13+k)+T k x*(P (16+k)+P (19+k)*T k x^2))
def q' (k:Fin 3) (x:Space) := P (13+k)+T k x*(3*P (16+k)+7*P (19+k)*T k x^2)
def G (k:Fin 3) (x:Space) := q k x+∑ a:Fin 4,g a ‖x-C a‖*((x k-C a k)/‖x-C a‖)
def G' (k:Fin 3) (x:Space) := q' k x+∑ a:Fin 4,(g a ‖x-C a‖/‖x-C a‖+(g' a ‖x-C a‖-g a ‖x-C a‖/‖x-C a‖)*((x-C a) k/‖x-C a‖)^2)
lemma wd (h:Low.Facts) (k) : WeakDeriv (unit k) (G k) (G' k) := by
  have a := (show Tempered (q k) by unfold q T; fun_prop).weakDeriv (unit k)
  --> a : WeakDeriv (unit k) (q k) (pd (unit k) (q k))
  have e : pd (unit k) (q k) = q' k := by
    ext x; unfold q q' T
    --> x : Space
    --> ⊢ pd (unit k) (fun x => (x.ofLp k - P (22 + ↑k)) * (P (13 + ↑k) + (x.ofLp k - P (22 + ↑k)) ^ 2 * (P (16 + ↑k) + P (19 + ↑k) * ((x.ofLp k - P (22 + ↑k)) ^ 2) ^ 2))) x = P (13 + ↑k) + (x.ofLp k - P (22 + ↑k)) ^ 2 * (3 * P (16 + ↑k) + 7 * P (19 + ↑k) * ((x.ofLp k - P (22 + ↑k)) ^ 2) ^ 2)
    simp (disch:=fun_prop) only [pd_mul,pd_add,pd_pow,pd_sub,pd_const,pc]
    simp; /-> ⊢ P (13 + ↑k) + … + (x.ofLp k - P (22 + ↑k)) * (2 * (x.ofLp k - P (22 + ↑k)) * (P (16 + ↑k) + P (19 + ↑k) * ((x.ofLp k - P (22 + ↑k)) ^ 2) ^ 2) + (x.ofLp k - P (22 + ↑k)) ^ 2 * (P (19 + ↑k) * (2 * (x.ofLp k - P (22 + ↑k)) ^ 2 * (2 * (x.ofLp k - P (22 + ↑k)))))) = … -/ ring
  rw [e] at a
  --> a : WeakDeriv (unit k) (q k) (q' k)
  have p (a:Fin 4) : 0<P (33+a) := by
    have : ∀ k<4,0<P (33+k) := by unfold Low.Facts at h; /-> h : (0 < P 1 ∧ 0 < P 2 ∧ 0 < P 3 ∧ (∀ k < 3, 0 ≤ P (4 + k) ∧ 0 ≤ P (7 + k) ∧ 0 < P (40 + k)) ∧ ∀ k < 4, 0 < P (33 + k)) ∧ True -/ tauto
    exact this a a.2
  have b (a:Fin 4) := WeakDeriv.radial (g:=g a) (g':=g' a) (C a) Set.countable_empty (by unfold g ee; /-> a : Fin 4  ⊢ ContinuousOn (fun r => P (25 + ↑a) + P (29 + ↑a) * Real.exp (-P (33 + ↑a) * r)) (Set.Ioi 0) -/ fun_prop)
    (fun r _ _ => (((((hasDerivAt_id' r).const_mul (-P (33+a))).exp).const_mul (P (29+a))).const_add (P (25+a))).congr_deriv (by unfold g' ee; /-> a : Fin 4;  r : ℝ;  x✝¹ : r > 0;  x✝ : r ∉ ∅  ⊢ P (29 + ↑a) * (Real.exp (-P (33 + ↑a) * r) * (-P (33 + ↑a) * 1)) = -P (33 + ↑a) * (P (29 + ↑a) * Real.exp (-P (33 + ↑a) * r)) -/ ring))
    (by have := p a; unfold g ee; fun_prop (disch:=positivity)) (by have := p a; unfold g' ee; fun_prop (disch:=positivity)) k
  --> b : ∀ (a : Fin 4), WeakDeriv (unit k) (fun x => g ↑a ‖x - C ↑a‖ / ‖x - C ↑a‖ * (x - C ↑a).ofLp k) fun x => g ↑a ‖x - C ↑a‖ / ‖x - C ↑a‖ + (g' ↑a ‖x - C ↑a‖ - g ↑a ‖x - C ↑a‖ / ‖x - C ↑a‖) * ((x - C ↑a).ofLp k / ‖x - C ↑a‖) ^ 2
  convert a.add (WeakDeriv.sum univ fun a _=>b a) using 1
  --> ⊢ G k = fun x => q k x + ∑ a, g ↑a ‖x - C ↑a‖ / ‖x - C ↑a‖ * (x - C ↑a).ofLp k
  · ext x; unfold G; congr 1; refine sum_congr rfl fun _ _=>?_; simp only [PiLp.sub_apply]; /-> x : Space;  x✝¹ : Fin 4;  x✝ : x✝¹ ∈ univ  ⊢ g ↑x✝¹ ‖x - C ↑x✝¹‖ * ((x.ofLp k - (C ↑x✝¹).ofLp k) / ‖x - C ↑x✝¹‖) = g ↑x✝¹ ‖x - C ↑x✝¹‖ / ‖x - C ↑x✝¹‖ * (x.ofLp k - (C ↑x✝¹).ofLp k) -/ ring
  --> ⊢ G' k = fun x => q' k x + ∑ a, (g ↑a ‖x - C ↑a‖ / ‖x - C ↑a‖ + (g' ↑a ‖x - C ↑a‖ - g ↑a ‖x - C ↑a‖ / ‖x - C ↑a‖) * ((x - C ↑a).ofLp k / ‖x - C ↑a‖) ^ 2)
  all_goals rfl
lemma chb (h:Low.Facts) (x) : |ch x| ≤ |P 0| := by
  have : ∀ k<3,0≤P (4+k) ∧ 0≤P (7+k) := by unfold Low.Facts at h; grind
  rw [ch,abs_mul,Real.abs_exp]; apply mul_le_of_le_one_right (abs_nonneg _)
  --> ⊢ Real.exp (-∑ k, s k x ^ 2 * (P (4 + ↑k) + P (7 + ↑k) * s k x ^ 2)) ≤ 1
  rw [Real.exp_le_one_iff,neg_nonpos]
  --> ⊢ 0 ≤ ∑ k, s k x ^ 2 * (P (4 + ↑k) + P (7 + ↑k) * s k x ^ 2)
  exact sum_nonneg fun k _=>by obtain ⟨a,b⟩:=this k k.2; /-> k : Fin 3;  x✝ : k ∈ univ;  a : 0 ≤ P (4 + ↑k);  b : 0 ≤ P (7 + ↑k)  ⊢ 0 ≤ s k x ^ 2 * (P (4 + ↑k) + P (7 + ↑k) * s k x ^ 2) -/ positivity
def Bk (k:Fin 3) (x:Space) := ch x^2*(l k x*(l k x+2*G k x)-l' k x)+(1-ch x^2)*(G' k x-G k x^2)
def B (x:Space) := (∑ k,Bk k x)/2+ch x^2*(P 1/‖x-C 0‖-P 1^2/8)
lemma chw (h:Low.Facts) : Slow ch := .of_bounded chd.continuous.measurable _ (chb h)
lemma bw (h:Low.Facts) (k) : Weight (Bk k) := by
  have := chw h
  --> this : Slow ch
  have := (wd h k).weight'
  --> this : Weight (G' k)
  have : Slow (G k) := by
    refine Slow.add (by unfold q T; fun_prop) (Slow.sum _ fun a _=>Slow.mul ?_ (.of_bounded (by fun_prop) 1 fun x=>?_))
    --> a : Fin 4;  x✝ : a ∈ univ  ⊢ Slow fun x => g ↑a ‖x - C ↑a‖
    · have : ∀ k<4,0<P (33+k) := by unfold Low.Facts at h; tauto
      have := this a a.2
      --> this : 0 < P (33 + ↑a)
      unfold g ee; /-> ⊢ Slow fun x => P (25 + ↑a) + P (29 + ↑a) * Real.exp (-P (33 + ↑a) * ‖x - C ↑a‖) -/ fun_prop (disch:=positivity)
    --> a : Fin 4;  x✝ : a ∈ univ;  x : Space  ⊢ |(x.ofLp k - (C ↑a).ofLp k) / ‖x - C ↑a‖| ≤ 1
    · rw [abs_div,abs_norm]; /-> ⊢ |x.ofLp k - (C ↑a).ofLp k| / ‖x - C ↑a‖ ≤ 1 -/ exact div_le_one_of_le₀ (PiLp.norm_apply_le (x-C a) k) (norm_nonneg _)
  unfold Bk l l' s; /-> ⊢ Weight fun x => ch x ^ 2 * ((x.ofLp k - P (10 + ↑k)) * (2 * P (4 + ↑k) + 4 * P (7 + ↑k) * (x.ofLp k - P (10 + ↑k)) ^ 2) * ((x.ofLp k - P (10 + ↑k)) * (2 * P (4 + ↑k) + 4 * P (7 + ↑k) * (x.ofLp k - P (10 + ↑k)) ^ 2) + 2 * G k x) - (2 * P (4 + ↑k) + 12 * P (7 + ↑k) * (x.ofLp k - P (10 + ↑k)) ^ 2)) + (1 - ch x ^ 2) * (G' k x - G k x ^ 2) -/ fun_prop
lemma dir (h:Low.Facts) (h1:|P 0|≤1) (k) {u:Space→ℝ} (hu:Test u) :
    (∫ x,pd (unit k) (fun y=>ch y*u y) x^2)+(∫ x,Bk k x*u x^2) ≤ ∫ x,pd (unit k) u x^2 := by
  have w := wd h k
  --> w : WeakDeriv (unit k) (G k) (G' k)
  have t : Test fun x=>(1-ch x^2)*u x^2 := Test.smooth_mul (by fun_prop) (by fun_prop)
  have a := w.by_parts _ t
  --> a : ∫ (x : Space), G k x * pd (unit k) (fun x => (1 - ch x ^ 2) * u x ^ 2) x = -∫ (x : Space), G' k x * ((1 - ch x ^ 2) * u x ^ 2)
  have := w.weight; have := w.weight'; have := bw h k; have := chw h
  --> this✝² : Weight (G k);  this✝¹ : Weight (G' k);  this✝ : Weight (Bk k);  this : Slow ch
  have du : Differentiable ℝ u := hu.smooth.differentiable (by simp)
  have e (x) : pd (unit k) (pd (unit k) ch) x = (l k x^2-l' k x)*ch x := by
    rw [dch]; simp (disch:=fun_prop) only [pd_neg,pd_mul,dl,dch]; /-> ⊢ -(l' k x * ch x + l k x * -(l k x * ch x)) = (l k x ^ 2 - l' k x) * ch x -/ ring
  have : Slow (l k) := by unfold l s; /-> ⊢ Slow fun x => (x.ofLp k - P (10 + ↑k)) * (2 * P (4 + ↑k) + 4 * P (7 + ↑k) * (x.ofLp k - P (10 + ↑k)) ^ 2) -/ fun_prop
  have : Slow (l' k) := by unfold l' s; /-> ⊢ Slow fun x => 2 * P (4 + ↑k) + 12 * P (7 + ↑k) * (x.ofLp k - P (10 + ↑k)) ^ 2 -/ fun_prop
  rw [integral_pd_mul_sq chs hu]; simp only [e]
  --> ⊢ ((∫ (x : Space), ch x ^ 2 * pd (unit k) u x ^ 2) - ∫ (x : Space), ch x * ((l k x ^ 2 - l' k x) * ch x) * u x ^ 2) + ∫ (x : Space), Bk k x * u x ^ 2 ≤ ∫ (x : Space), pd (unit k) u x ^ 2
  have tt := t.pd (unit k)
  --> tt : Test (pd (unit k) fun x => (1 - ch x ^ 2) * u x ^ 2)
  have f (x) : pd (unit k) (fun x=>(1-ch x^2)*u x^2) x = 2*l k x*ch x^2*u x^2+(1-ch x^2)*2*u x*pd (unit k) u x := by
    simp (disch:=fun_prop) only [pd_mul,pd_sub,pd_const,pd_pow,dch]; simp; /-> ⊢ 2 * ch x * (l k x * ch x) * u x ^ 2 + (1 - ch x ^ 2) * (2 * u x * pd (unit k) u x) = … -/ ring
  generalize pd (unit k) (fun x=>(1-ch x^2)*u x^2) = D at *
  --> D : Space → ℝ;  a : ∫ (x : Space), G k x * D x = -∫ (x : Space), G' k x * ((1 - ch x ^ 2) * u x ^ 2)
  --> tt : Test D
  --> f : ∀ (x : Space), D x = 2 * l k x * ch x ^ 2 * u x ^ 2 + (1 - ch x ^ 2) * 2 * u x * pd (unit k) u x
  have : ∫ x,(ch x^2*pd (unit k) u x^2-ch x*((l k x^2-l' k x)*ch x)*u x^2+Bk k x*u x^2) ≤ ∫ x,(pd (unit k) u x^2+G k x*D x+G' k x*((1-ch x^2)*u x^2)) := by
    refine integral_mono (by fun_prop) (by fun_prop) fun x=>?_
    --> x : Space
    --> ⊢ ch x ^ 2 * pd (unit k) u x ^ 2 - ch x * ((l k x ^ 2 - l' k x) * ch x) * u x ^ 2 + Bk k x * u x ^ 2 ≤ pd (unit k) u x ^ 2 + G k x * D x + G' k x * ((1 - ch x ^ 2) * u x ^ 2)
    have := mul_nonneg (sub_nonneg.2 ((sq_le_one_iff_abs_le_one _).2 ((chb h x).trans h1))) (sq_nonneg (pd (unit k) u x+G k x*u x))
    --> this : 0 ≤ (1 - ch x ^ 2) * (pd (unit k) u x + G k x * u x) ^ 2
    simp only [f,Bk]; /-> ⊢ … + (ch x ^ 2 * (l k x * (l k x + 2 * G k x) - l' k x) + (1 - ch x ^ 2) * (G' k x - G k x ^ 2)) * u x ^ 2 ≤ pd (unit k) u x ^ 2 + G k x * (2 * l k x * ch x ^ 2 * u x ^ 2 + (1 - ch x ^ 2) * 2 * u x * pd (unit k) u x) + G' k x * ((1 - ch x ^ 2) * u x ^ 2) -/ linarith
  simp (disch:=fun_prop) only [integral_add,integral_sub] at this
  --> this : ((∫ (a : Space), ch a ^ 2 * pd (unit k) u a ^ 2) - ∫ (a : Space), ch a * ((l k a ^ 2 - l' k a) * ch a) * u a ^ 2) + ∫ (a : Space), Bk k a * u a ^ 2 ≤ ((∫ (a : Space), pd (unit k) u a ^ 2) + ∫ (a : Space), G k a * D a) + ∫ (a : Space), G' k a * ((1 - ch a ^ 2) * u a ^ 2)
  linarith
lemma Bw (h:Low.Facts) : Weight B := by have := bw h; have := chw h; unfold B; /-> this✝ : ∀ (k : Fin 3), Weight (Bk k);  this : Slow ch  ⊢ Weight fun x => (∑ k, Bk k x) / 2 + ch x ^ 2 * (P 1 / ‖x - C 0‖ - P 1 ^ 2 / 8) -/ fun_prop
def f (x:Space) := ch x*Real.exp (-P 1*‖x-C 0‖)
lemma one (h:Low.Facts) (h1:|P 0|≤1) (z:0<P 1) {u:Space→ℝ} (hu:Test u) :
    0 ≤ form₁ (fun x=> -B x) u u+3*P 1^5/(8*Real.pi)*(∫ x,f x*u x)^2 := by
  have t := hu.smooth_mul chs
  --> t : Test fun x => ch x * u x
  have a := hydrogen_gap z (C 0) t
  --> a : (-P 1 ^ 2 / 8 * ∫ (x : Space), (ch x * u x) ^ 2) - 3 * P 1 ^ 5 / (8 * Real.pi) * (∫ (x : Space), Real.exp (-P 1 * ‖x - C 0‖) * (ch x * u x)) ^ 2 ≤ form₁ (fun x => -P 1 / ‖x - C 0‖) (fun x => ch x * u x) fun x => ch x * u x
  have := bw h; have := chw h; have := Bw h
  --> this✝¹ : ∀ (k : Fin 3), Weight (Bk k);  this✝ : Slow ch;  this : Weight B
  rw [form₁_self (by fun_prop) t.trial] at a
  --> a : … ≤ (∫ (x : Space), gradSq (fun x => ch x * u x) x) / 2 + ∫ (x : Space), -P 1 / ‖x - C 0‖ * (ch x * u x) ^ 2
  rw [form₁_self (by fun_prop) hu.trial]
  --> ⊢ 0 ≤ ((∫ (x : Space), gradSq u x) / 2 + ∫ (x : Space), -B x * u x ^ 2) + …
  have gs (u:Space→ℝ) (hu:Test u) : ∫ x,gradSq u x = ∑ k,∫ x,pd (unit k) u x^2 := integral_finsetSum _ fun _ _=>by fun_prop
  rw [gs _ t] at a; rw [gs _ hu]
  --> a : … ≤ (∑ k, ∫ (x : Space), pd (unit k) (fun x => ch x * u x) x ^ 2) / 2 + …
  --> ⊢ 0 ≤ ((∑ k, ∫ (x : Space), pd (unit k) u x ^ 2) / 2 + ∫ (x : Space), -B x * u x ^ 2) + …
  have b := sum_le_sum (s:=univ) fun k _=>dir h h1 k hu
  --> b : ∑ i, ((∫ (x : Space), pd (unit i) (fun y => ch y * u y) x ^ 2) + ∫ (x : Space), Bk i x * u x ^ 2) ≤ ∑ i, ∫ (x : Space), pd (unit i) u x ^ 2
  rw [sum_add_distrib] at b
  --> b : (∑ x, ∫ (x_1 : Space), pd (unit x) (fun y => ch y * u y) x_1 ^ 2) + ∑ x, ∫ (x_1 : Space), Bk x x_1 * u x_1 ^ 2 ≤ …
  have c : ∫ x,-B x*u x^2 = ∫ x,(-P 1/‖x-C 0‖*(ch x*u x)^2+P 1^2/8*(ch x*u x)^2-(∑ k,Bk k x*u x^2)/2) := by
    congr 1; ext x; rw [←sum_mul,B]; /-> x : Space  ⊢ -((∑ k, Bk k x) / 2 + ch x ^ 2 * (P 1 / ‖x - C 0‖ - P 1 ^ 2 / 8)) * u x ^ 2 = … - (∑ i, Bk i x) * u x ^ 2 / 2 -/ ring
  simp (disch:=fun_prop) only [integral_add,integral_sub,integral_div,integral_const_mul] at c
  --> c : ∫ (x : Space), -B x * u x ^ 2 = ((∫ (a : Space), -P 1 / ‖a - C 0‖ * (ch a * u a) ^ 2) + P 1 ^ 2 / 8 * ∫ (a : Space), (ch a * u a) ^ 2) - (∫ (a : Space), ∑ k, Bk k a * u a ^ 2) / 2
  rw [integral_finsetSum _ fun _ _=>by fun_prop] at c
  --> c : ∫ (x : Space), -B x * u x ^ 2 = … - (∑ i, ∫ (a : Space), Bk i a * u a ^ 2) / 2
  have d : ∫ x,f x*u x = ∫ x,Real.exp (-P 1*‖x-C 0‖)*(ch x*u x) := by congr 1; ext x; unfold f; /-> x : Space  ⊢ ch x * Real.exp (-P 1 * ‖x - C 0‖) * u x = Real.exp (-P 1 * ‖x - C 0‖) * (ch x * u x) -/ ring
  rw [d]; /-> ⊢ 0 ≤ … + 3 * P 1 ^ 5 / (8 * Real.pi) * (∫ (x : Space), Real.exp (-P 1 * ‖x - C 0‖) * (ch x * u x)) ^ 2 -/ linarith
lemma fn (h:Low.Facts) (z:0<P 1) : 3*P 1^5/(8*Real.pi)*∫ x,f x^2 ≤ 3/8*P 1^2*P 0^2 := by
  have a := hydrogenState_orthonormal (n:=1) (p:=(0,0,0)) (q:=(0,0,0)) z (by simp [hydrogenShells]) (by simp [hydrogenShells])
  --> a : ∫ (x : Space), hydrogenState (P 1) (0, 0, 0) x * hydrogenState (P 1) (0, 0, 0) x = if (0, 0, 0) = (0, 0, 0) then 1 else 0
  rw [←integral_sub_right_eq_self _ (C 0)] at a
  --> a : ∫ (x : Space), hydrogenState (P 1) (0, 0, 0) (x - C 0) * hydrogenState (P 1) (0, 0, 0) (x - C 0) ∂volume = …
  simp only [hydrogenState_zero z,if_true,mul_mul_mul_comm (√_) (Real.exp _),Real.mul_self_sqrt (show 0≤P 1^3/Real.pi by positivity),integral_const_mul] at a
  --> a : P 1 ^ 3 / Real.pi * ∫ (a : Space), Real.exp (-P 1 * ‖a - C 0‖) * Real.exp (-P 1 * ‖a - C 0‖) ∂volume = 1
  have := chw h
  --> this : Slow ch
  have b : ∫ x,f x^2 ≤ ∫ x:Space,P 0^2*(Real.exp (-P 1*‖x-C 0‖)*Real.exp (-P 1*‖x-C 0‖)) := by
    unfold f
    --> ⊢ ∫ (x : Space), (ch x * Real.exp (-P 1 * ‖x - C 0‖)) ^ 2 ≤ …
    refine integral_mono (by fun_prop (disch:=positivity)) (by fun_prop (disch:=positivity)) fun x=>?_
    --> x : Space
    --> ⊢ (ch x * Real.exp (-P 1 * ‖x - C 0‖)) ^ 2 ≤ P 0 ^ 2 * (Real.exp (-P 1 * ‖x - C 0‖) * Real.exp (-P 1 * ‖x - C 0‖))
    simp only [←sq,mul_pow]; /-> ⊢ ch x ^ 2 * Real.exp (-P 1 * ‖x - C 0‖) ^ 2 ≤ P 0 ^ 2 * Real.exp (-P 1 * ‖x - C 0‖) ^ 2 -/ exact mul_le_mul_of_nonneg_right (sq_le_sq.2 (chb h x)) (sq_nonneg _)
  rw [integral_const_mul] at b
  --> b : ∫ (x : Space), f x ^ 2 ≤ P 0 ^ 2 * ∫ (a : Space), Real.exp (-P 1 * ‖a - C 0‖) * Real.exp (-P 1 * ‖a - C 0‖)
  refine (mul_le_mul_of_nonneg_left b (by positivity)).trans (le_of_eq ?_)
  --> ⊢ 3 * P 1 ^ 5 / (8 * Real.pi) * (P 0 ^ 2 * ∫ (a : Space), Real.exp (-P 1 * ‖a - C 0‖) * Real.exp (-P 1 * ‖a - C 0‖)) = 3 / 8 * P 1 ^ 2 * P 0 ^ 2
  linear_combination 3/8*P 1^2*P 0^2*a
def p (a:Fin 3) : Space := !₂[P (43+2*a),P (44+2*a),0]
def w (x:Space) := P 2*(1/(1+P 3*ch x^2))
def U (x:Space) := ∑ a:Fin 3,P (37+a)*softCoulomb (1/√(w x+P (40+a))) ‖x-p a‖-1/√(2*Real.pi*w x)
def D := (∑ a:Fin 3,∑ b:Fin 3,P (37+a)*softCoulomb (1/√(P (40+a)+P (40+b))) ‖p a-p b‖*P (37+b))/2
theorem low (h:Low.Facts) (h1:|P 0|≤1) (e:ℝ)
    (H:∀ x∈region,(∀ a,x≠C a) → e≤U x+B x-∑ a∈range 4,NZ a/‖x-C a‖) :
    AtLeast ((molecule 6 3 nuclei).confine region) (6*e-3/4*P 1^2*P 0^2-D+NR) := by
  intro ψ t al
  --> ψ : (Fin 6 → Space) → ℝ;  t : Test ψ;  al : ((molecule 6 3 nuclei).confine region).Allowed ψ
  --> ⊢ … * ∫ (x : Fin 6 → Space), ψ x ^ 2 ≤ ((molecule 6 3 nuclei).confine region).energy ψ
  have ⟨z,z2,z3,z4⟩ : 0<P 1 ∧ 0<P 2 ∧ 0<P 3 ∧ ∀ k<3,0<P (40+k) := by unfold Low.Facts at h; clear H; grind
  have := Bw h; have := chw h
  --> this✝ : Weight B;  this : Slow ch
  have a (s) := filling_squares (up:=3) (t:=range 1) (v:=fun x=> -B x) (e:=0) (w:=fun _=>3*P 1^5/(8*Real.pi)) (f:=fun _=>f) s (by norm_num) al.1 t (by fun_prop) (fun _ _=>by unfold f; fun_prop (disch:=positivity)) (fun _ _=>by positivity) (fun u hu=>by simpa using one h h1 z hu)
  --> a : ∀ (s : ℕ), (↑(spinCount 6 3 s) * 0 - ∑ a ∈ range 1, 3 * P 1 ^ 5 / (8 * Real.pi) * ∫ (y : Space), f y ^ 2) * ∫ (x : Config 6), ψ x ^ 2 ≤ ∑ i with spin 3 i = s, ((∫ (x : Config 6), gradSqOf i ψ x) / 2 + ∫ (x : Config 6), -B (x i) * ψ x ^ 2)
  have b := add_spins (a 0) (a 1)
  --> b : ((↑(spinCount 6 3 0) * 0 - ∑ a ∈ range 1, 3 * P 1 ^ 5 / (8 * Real.pi) * ∫ (y : Space), f y ^ 2) * ∫ (x : Config 6), ψ x ^ 2) + (↑(spinCount 6 3 1) * 0 - ∑ a ∈ range 1, 3 * P 1 ^ 5 / (8 * Real.pi) * ∫ (y : Space), f y ^ 2) * ∫ (x : Config 6), ψ x ^ 2 ≤ ∑ i, ((∫ (x : Config 6), gradSqOf i ψ x) / 2 + ∫ (x : Config 6), -B (x i) * ψ x ^ 2)
  simp only [sum_range_one,sum_add_distrib] at b
  --> b : ((↑(spinCount 6 3 0) * 0 - …) * ∫ (x : Config 6), ψ x ^ 2) + (↑(spinCount 6 3 1) * 0 - …) * ∫ (x : Config 6), ψ x ^ 2 ≤ ∑ x, (∫ (x_1 : Config 6), gradSqOf x ψ x_1) / 2 + ∑ x, ∫ (x_1 : Config 6), -B (x_1 x) * ψ x_1 ^ 2
  have W := (regular_molecule 6 3 nuclei).weight
  --> W : Weight (molecule 6 3 nuclei).potential
  change _ ≤ (molecule 6 3 nuclei).energy ψ
  --> ⊢ (6 * e - 3 / 4 * P 1 ^ 2 * P 0 ^ 2 - D + NR) * ∫ (x : Fin 6 → Space), ψ x ^ 2 ≤ (molecule 6 3 nuclei).energy ψ
  rw [energy_eq W t.trial]
  --> ⊢ … ≤ ∑ i, (∫ (x : Config 6), gradSqOf i ψ x) / (2 * (molecule 6 3 nuclei).mass i) + ∫ (x : Fin 6 → Space), (molecule 6 3 nuclei).potential x * ψ x ^ 2
  have i (i:Fin 6) : Integrable fun x:Config 6=> -B (x i)*ψ x^2 := by fun_prop
  have c : ∫ x,((6*e-D+NR)*ψ x^2+∑ i,-B (x i)*ψ x^2) ≤ ∫ x,(molecule 6 3 nuclei).potential x*ψ x^2 := by
    refine integral_mono_ae (by fun_prop) (by fun_prop) ?_
    --> ⊢ (fun x => …) ≤ᵐ[volume] fun x => …
    have n : ∀ᵐ y:Space,∀ a,y≠C a := ae_all_iff.2 fun a=>by simp [ae_iff]
    filter_upwards [ae_distinct,ae_all_iff.2 fun i:Fin 6=>ae_particle n i] with x d n
    --> x : Fin 6 → Space;  d : ∀ (i j : Fin 6), i ≠ j → x i ≠ x j;  n : ∀ (i : Fin 6) (a : ℕ), x i ≠ C a
    --> ⊢ (6 * e - D + NR) * ψ x ^ 2 + ∑ i, -B (x i) * ψ x ^ 2 ≤ (molecule 6 3 nuclei).potential x * ψ x ^ 2
    by_cases o : ψ x=0
    --> o : ψ x = 0
    · simp [o]
    --> o : ¬ψ x = 0
    rw [←sum_mul,←add_mul]; refine mul_le_mul_of_nonneg_right ?_ (sq_nonneg _)
    --> ⊢ 6 * e - D + NR + ∑ i, -B (x i) ≤ (molecule 6 3 nuclei).potential x
    have u : ∑ i,U (x i)-D ≤ ∑ i,∑ j∈Iio i,1/‖x i-x j‖ :=
      (onsager_clouds x (w:=fun i=>w (x i)) (fun i=>by unfold w; positivity) univ (fun a:Fin 3=>P (37+a)) p (v:=fun a=>P (40+a)) (fun a _=>z4 a a.2)).trans
        (sum_le_sum fun i _=>sum_le_sum fun j hj=>softCoulomb_le _ (norm_sub_pos_iff.2 (d i j (mem_Iio.1 hj).ne')))
    have v := sum_le_sum (s:=univ) fun i _=>H (x i) (al.2 x o i) (n i)
    --> v : ∑ i, e ≤ ∑ i, (U (x i) + B (x i) - ∑ a ∈ range 4, NZ a / ‖x i - C a‖)
    simp only [molecule,coulomb,nr,nv,sum_sub_distrib,sum_add_distrib,sum_neg_distrib,sum_const,card_univ,Fintype.card_fin,nsmul_eq_mul,Nat.cast_ofNat] at v ⊢
    --> v : 6 * e ≤ ∑ x_1, U (x x_1) + ∑ x_1, B (x x_1) - ∑ x_1, ∑ a ∈ range 4, NZ a / ‖x x_1 - C a‖
    --> ⊢ 6 * e - D + NR + -∑ x_1, B (x x_1) ≤ ∑ x_1, ∑ j < x_1, 1 / ‖x x_1 - x j‖ - ∑ x_1, ∑ a ∈ range 4, NZ a / ‖x x_1 - C a‖ + NR
    linarith
  rw [integral_add (by fun_prop) (by fun_prop),integral_const_mul,integral_finsetSum _ fun j _=>i j] at c
  --> c : ((6 * e - D + NR) * ∫ (a : Fin 6 → Space), ψ a ^ 2) + ∑ i, ∫ (a : Config 6), -B (a i) * ψ a ^ 2 ≤ …
  have m (i) : (molecule 6 3 nuclei).mass i=1 := rfl
  simp only [m,mul_one]
  --> ⊢ … ≤ ∑ x, (∫ (x_1 : Config 6), gradSqOf x ψ x_1) / 2 + …
  have := mul_le_mul_of_nonneg_right (fn h z) (show 0≤∫ x,ψ x^2 by positivity)
  --> this : (3 * P 1 ^ 5 / (8 * Real.pi) * ∫ (x : Space), f x ^ 2) * ∫ (x : Fin 6 → Space), ψ x ^ 2 ≤ 3 / 8 * P 1 ^ 2 * P 0 ^ 2 * ∫ (x : Fin 6 → Space), ψ x ^ 2
  linarith
end L
end
end

-- Module Iv
section
noncomputable section
namespace L
open QM Numerics Finset
structure I (x a b:ℝ) : Prop where
  l : a≤x
  h : x≤b
lemma I.c (x) : I x x x := ⟨le_rfl,le_rfl⟩
section
variable {x y a b c d e f:ℝ}
lemma tp : 0<tau := by norm_num [tau]
lemma I.add (h:I x a b) (k:I y c d) : I (x+y) (a+c) (b+d) := ⟨add_le_add h.1 k.1,add_le_add h.2 k.2⟩
lemma I.sub (h:I x a b) (k:I y c d) : I (x-y) (a-d) (b-c) := ⟨sub_le_sub h.1 k.2,sub_le_sub h.2 k.1⟩
lemma I.neg (h:I x a b) : I (-x) (-b) (-a) := ⟨neg_le_neg h.2,neg_le_neg h.1⟩
lemma I.sc (x) (k:I y c d) : I (x*y) (min (x*c) (x*d)) (max (x*c) (x*d)) := by
  obtain ⟨p,q⟩:=k
  --> p : c ≤ y;  q : y ≤ d
  rcases le_total 0 x with h|h
  --> h : 0 ≤ x
  · exact ⟨min_le_of_left_le (by nlinarith),le_max_of_le_right (by nlinarith)⟩
  --> h : x ≤ 0
  · exact ⟨min_le_of_right_le (by nlinarith),le_max_of_le_left (by nlinarith)⟩
lemma I.mul (h:I x a b) (k:I y c d) : I (x*y) (ml a b c d) (mh a b c d) := by
  have := h.sc y; simp only [mul_comm y] at this
  --> this : I (x * y) (min (a * y) (b * y)) (max (a * y) (b * y))
  exact ⟨(min_le_min (k.sc a).1 (k.sc b).1).trans this.1,this.2.trans (max_le_max (k.sc a).2 (k.sc b).2)⟩
lemma I.sq (h:I x a b) : I (x^2) (max (max a (-b)) 0^2) (max (-a) b^2) := by
  rw [←sq_abs x]
  --> ⊢ I (|x| ^ 2) (max (max a (-b)) 0 ^ 2) (max (-a) b ^ 2)
  exact ⟨pow_le_pow_left₀ (le_max_right _ _) (max_le (max_le_max h.1 h.neg.1) (abs_nonneg x)) 2,pow_le_pow_left₀ (abs_nonneg x) (abs_le'.2 ⟨le_max_of_le_right h.2,le_max_of_le_left h.neg.2⟩) 2⟩
lemma I.sqrt (h:I x a b) : I (√x) (√a) (√b) := ⟨Real.sqrt_le_sqrt h.1,Real.sqrt_le_sqrt h.2⟩
lemma I.rt (h:I x a b) : I (√x) (if tau^2<a then √a else 0) (√b) := ⟨by split_ifs; exacts [h.sqrt.1,Real.sqrt_nonneg _],h.sqrt.2⟩
lemma I.exp (h:I x a b) : I (Real.exp x) (Real.exp a) (Real.exp b) := ⟨Real.exp_le_exp.2 h.1,Real.exp_le_exp.2 h.2⟩
lemma I.inv (h:I x a b) (p:0<a) : I (1/x) (1/b) (1/a) := ⟨one_div_le_one_div_of_le (p.trans_le h.1) h.2,one_div_le_one_div_of_le p h.1⟩
lemma I.iv (h:I x a b) : I (1/max x tau) (1/max b tau) (1/max a tau) := I.inv ⟨max_le_max h.1 le_rfl,max_le_max h.2 le_rfl⟩ (lt_max_of_lt_right tp)
lemma I.boys (h:I x a b) : I (boys 0 x) (boys 0 b) (boys 0 a) := by
  have : Antitone (Numerics.boys 0) := fun a b h=>intervalIntegral.integral_mono zero_le_one (Continuous.intervalIntegrable (by fun_prop) _ _) (Continuous.intervalIntegrable (by fun_prop) _ _) fun t=>by simp; /-> h✝ : I x a✝ b✝;  h : a ≤ b;  t : ℝ  ⊢ a * t ^ 2 ≤ b * t ^ 2 -/ nlinarith [sq_nonneg t]
  exact ⟨this h.2,this h.1⟩
lemma I.un (h:I (x*(1/max y tau)) a b) (k:I y c d) (p:|x|≤y) : I (x/y) (if tau<c then a else -1) (if tau<c then b else 1) := by
  split_ifs with t
  --> t : tau < c  ⊢ I (x / y) a b
  · rwa [max_eq_left (t.le.trans k.1),mul_one_div] at h
  --> t : ¬tau < c  ⊢ I (x / y) (-1) 1
  · have : |x/y|≤1 := by rw [abs_div]; /-> ⊢ |x| / |y| ≤ 1 -/ exact div_le_one_of_le₀ (p.trans (le_abs_self _)) (abs_nonneg _)
    exact ⟨(abs_le.1 this).1,(abs_le.1 this).2⟩
lemma I.dv (h:I x a b) (k:I y c d) (m:I (x*(1/max y tau)) e f) (g:0 < max a (c-tau)) (p:0<y) : e≤x/y := by
  refine m.1.trans ?_
  --> ⊢ x * (1 / max y tau) ≤ x / y
  rw [mul_one_div]
  --> ⊢ x / max y tau ≤ x / y
  rcases lt_max_iff.1 g with g|g
  --> g : 0 < a
  · exact div_le_div_of_nonneg_left (g.le.trans h.1) p (le_max_left _ _)
  --> g : 0 < c - tau
  · rw [max_eq_left (by linarith [k.1])]
end
def rr (x y:Space) := √((x 0-y 0)^2+(x 1-y 1)^2+(x 2-y 2)^2)
lemma nrr (x y:Space) : ‖x-y‖=rr x y := by rw [nrm,Fin.sum_univ_three,rr]
lemma ab (x y:Space) (k) : |x k-y k|≤rr x y := by rw [←nrr]; /-> ⊢ |x.ofLp k - y.ofLp k| ≤ ‖x - y‖ -/ exact PiLp.norm_apply_le (x-y) k
def co (a:ℕ) (x:Space) := (1-ch x^2)*g a ‖x-C a‖-NZ a
def R (x:Space) := U x+0.5*(ch x^2*(∑ k,(l k x*(l k x+2*G k x)-l' k x)-0.25*P 1^2)+(1-ch x^2)*(∑ k,(q' k x-G k x^2)+∑ a:Fin 4,g' a ‖x-C a‖))
def EE (x:Space) := R x+(co 0 x+ch x^2*P 1)/‖x-C 0‖+co 1 x/‖x-C 1‖+co 2 x/‖x-C 2‖+co 3 x/‖x-C 3‖
lemma eE (x:Space) (n:∀ a,x≠C a) : U x+B x-∑ a∈range 4,NZ a/‖x-C a‖ = EE x := by
  have u (a) : ∑ k,((x-C a) k/‖x-C a‖)^2=1 := by
    simp only [div_pow,←sum_div]; rw [←EuclideanSpace.real_norm_sq_eq]; /-> ⊢ ‖x - C a‖ ^ 2 / ‖x - C a‖ ^ 2 = 1 -/ exact div_self (pow_pos (norm_sub_pos_iff.2 (n a)) 2).ne'
  have d : ∑ k,G' k x = ∑ k,q' k x+∑ a:Fin 4,(2*g a ‖x-C a‖/‖x-C a‖+g' a ‖x-C a‖) := by
    unfold G'; rw [sum_add_distrib,sum_comm]; congr 1; refine sum_congr rfl fun a _=>?_
    --> a : Fin 4;  x✝ : a ∈ univ
    --> ⊢ ∑ x_1, (g ↑a ‖x - C ↑a‖ / ‖x - C ↑a‖ + (g' ↑a ‖x - C ↑a‖ - g ↑a ‖x - C ↑a‖ / ‖x - C ↑a‖) * ((x - C ↑a).ofLp x_1 / ‖x - C ↑a‖) ^ 2) = 2 * g ↑a ‖x - C ↑a‖ / ‖x - C ↑a‖ + g' ↑a ‖x - C ↑a‖
    rw [sum_add_distrib,←mul_sum,u]; simp; /-> ⊢ 3 * (g ↑a ‖x - C ↑a‖ / ‖x - C ↑a‖) + … = … -/ ring
  simp only [EE,R,co,B,Bk,Fin.sum_univ_three,Fin.sum_univ_four,sum_range_succ,sum_range_zero,show ((3:Fin 4):ℕ)=3 from rfl,Fin.val_zero,Fin.val_one,Fin.val_two] at d ⊢
  --> d : G' 0 x + G' 1 x + G' 2 x = q' 0 x + q' 1 x + q' 2 x + (2 * g 0 ‖x - C 0‖ / ‖x - C 0‖ + g' 0 ‖x - C 0‖ + (2 * g 1 ‖x - C 1‖ / ‖x - C 1‖ + g' 1 ‖x - C 1‖) + (2 * g 2 ‖x - C 2‖ / ‖x - C 2‖ + g' 2 ‖x - C 2‖) + (2 * g 3 ‖x - C 3‖ / ‖x - C 3‖ + g' 3 ‖x - C 3‖))
  --> ⊢ (long)
  linear_combination (1-ch x^2)/2*d
end L
end
end

-- Module Chk
def Chk.Facts : Prop :=
  (∀ «j» : ℕ, «j» < (44 : ℕ) → (∀ «i» : ℕ, «i» < (11 : ℕ) → (∀ «k» : ℕ, «k» < (7 : ℕ) → ((Numerics.«bad» (50 : ℕ) (Numerics.«gr» «i» (1.375 : ℝ)) (Numerics.«gr» («i» + (1 : ℕ)) (1.375 : ℝ)) (Numerics.«gr» «j» (5.5 : ℝ)) (Numerics.«gr» («j» + (1 : ℕ)) (5.5 : ℝ)) (Numerics.«gr» «k» (0.875 : ℝ)) (Numerics.«gr» («k» + (1 : ℕ)) (0.875 : ℝ))) = (0 : ℕ))))) ∧
  True
section
namespace L
open QM Numerics Finset
lemma sb (m r) : softCoulomb m r=cpi*m*boys 0 (m^2*r^2) := by rw [softCoulomb_eq_boys,cpi]; /-> ⊢ 2 * m / √Real.pi * boys 0 (m ^ 2 * r ^ 2) = 2 / √Real.pi * m * boys 0 (m ^ 2 * r ^ 2) -/ ring
lemma cell (x:Space) (n:∀ a,0<rr x (C a)) (l0 u0 l1 u1 l2 u2:ℝ) (x0:I (x 0) l0 u0) (x1:I (x 1) l1 u1) (x2:I (x 2) l2 u2) : 0 < mg l0 u0 l1 u1 l2 u2 → P 49≤EE x := by
  delta mg
  beta_reduce
  extract_lets -merge a0 b0 a1 b1 a2 b2 a3 b3 a4 b4 a5 b5 a6 b6 a7 b7 a8 b8 a9 b9 a10 b10 a11 b11 a12 b12 a13 b13 a14 b14 a15 b15 a16 b16 a17 b17 a18 b18 a19 b19 a20 b20 a21 b21 a22 b22 a23 b23 a24 b24 a25 b25 a26 b26 a27 b27 a28 b28 a29 b29 a30 b30 a31 b31 a32 b32 a33 b33 a34 b34 a35 b35 a36 b36 a37 b37 a38 b38 a39 b39 a40 b40 a41 b41 a42 b42 a43 b43 a44 b44 a45 b45 a46 b46 a47 b47 a48 b48 a49 b49 a50 b50 a51 b51 a52 b52 a53 b53 a54 b54 a55 b55 a56 b56 a57 b57 a58 b58 a59 b59 a60 b60 a61 b61 a62 b62 a63 b63 a64 b64 a65 b65 a66 b66 a67 b67 a68 b68 a69 b69 a70 b70 a71 b71 a72 b72 a73 b73 a74 b74 a75 b75 a76 b76 a77 b77 a78 b78 a79 b79 a80 b80 a81 b81 a82 b82 a83 b83 a84 b84 a85 b85 a86 b86 a87 b87 a88 b88 a89 b89 a90 b90 a91 b91 a92 b92 a93 b93 a94 b94 a95 b95 a96 b96 a97 b97 a98 b98 a99 b99 a100 b100 a101 b101 a102 b102 a103 b103 a104 b104 a105 b105 a106 b106 a107 b107 a108 b108 a109 b109 a110 b110 a111 b111 a112 b112 a113 b113 a114 b114 a115 b115 a116 b116 a117 b117 a118 b118 a119 b119 a120 b120 a121 b121 a122 b122 a123 b123 a124 b124 a125 b125 a126 b126 a127 b127 a128 b128 a129 b129 a130 b130 a131 b131 a132 b132 a133 b133 a134 b134 a135 b135 a136 b136 a137 b137 a138 b138 a139 b139 a140 b140 a141 b141 a142 b142 a143 b143 a144 b144 a145 b145 a146 b146 a147 b147 a148 b148 a149 b149 a150 b150 a151 b151 a152 b152 a153 b153 a154 b154 a155 b155 a156 b156 a157 b157 a158 b158 a159 b159 a160 b160 a161 b161 a162 b162 a163 b163 a164 b164 a165 b165 a166 b166 a167 b167 a168 b168 a169 b169 a170 b170 a171 b171 a172 b172 a173 b173 a174 b174 a175 b175 a176 b176 a177 b177 a178 b178 a179 b179 a180 b180 a181 b181 a182 b182 a183 b183 a184 b184 a185 b185 a186 b186 a187 b187 a188 b188 a189 b189 a190 b190 a191 b191 a192 b192 a193 b193 a194 b194 a195 b195 a196 b196 a197 b197 a198 b198 a199 b199 a200 b200 a201 b201 a202 b202 a203 b203 a204 b204 a205 b205 a206 b206 a207 b207 a208 b208 a209 b209 a210 b210 a211 b211 a212 b212 a213 b213 a214 b214 a215 b215 a216 b216 a217 b217 a218 b218 a219 b219 a220 b220 a221 b221 a222 b222 a223 b223 a224 b224 a225 b225 a226 b226 a227 b227 a228 b228 a229 b229 a230 b230 a231 b231 a232 b232 a233 b233 a234 b234 a235 b235 a236 b236 a237 b237 a238 b238 a239 b239 a240 b240 a241 b241 a242 b242 a243 b243 a244 b244 a245 b245 a246 b246 a247 b247 a248 b248 a249 b249 a250 b250 a251 b251 a252 b252 a253 b253 a254 b254 a255 b255 a256 b256 a257 b257 a258 b258 a259 b259 a260 b260 a261 b261 a262 b262 a263 b263 a264 b264 a265 b265 a266 b266 a267 b267 a268 b268 a269 b269 a270 b270 a271 b271 a272 b272 a273 b273 a274 b274 a275 b275 a276 b276 a277 b277 a278 b278 a279 b279 a280 b280 a281 b281 a282 b282 a283 b283 a284 b284 a285 b285 a286 b286 a287 b287 a288 b288 a289 b289
  intro gg
  have g0 := (lt_min_iff.1 gg).1
  replace gg := (lt_min_iff.1 gg).2
  have g1 := (lt_min_iff.1 gg).1
  replace gg := (lt_min_iff.1 gg).2
  have g2 := (lt_min_iff.1 gg).1
  replace gg := (lt_min_iff.1 gg).2
  have g3 := (lt_min_iff.1 gg).1
  replace gg := (lt_min_iff.1 gg).2
  have g4 := (lt_min_iff.1 gg).1
  replace gg := (lt_min_iff.1 gg).2
  have g5 := (lt_min_iff.1 gg).1
  replace gg := (lt_min_iff.1 gg).2
  have g6 := (lt_min_iff.1 gg).1
  replace gg := (lt_min_iff.1 gg).2
  have g7 := (lt_min_iff.1 gg).1
  replace gg := (lt_min_iff.1 gg).2
  have g8 := (lt_min_iff.1 gg).1
  replace gg := (lt_min_iff.1 gg).2
  have h0 : I _ a0 b0 := id (I.sub x0 (I.c (NX 0 0)) :)
  have h1 : I _ a1 b1 := id (I.sq h0 :)
  have h2 : I _ a2 b2 := id (I.sub x1 (I.c (NX 0 1)) :)
  have h3 : I _ a3 b3 := id (I.sq h2 :)
  have h4 : I _ a4 b4 := id (I.add h1 h3 :)
  have h5 : I _ a5 b5 := id (I.sub x2 (I.c (NX 0 2)) :)
  have h6 : I _ a6 b6 := id (I.sq h5 :)
  have h7 : I _ a7 b7 := id (I.add h4 h6 :)
  have h8 : I _ a8 b8 := id (I.rt h7 :)
  have h9 : I _ a9 b9 := id (I.sub x0 (I.c (NX 1 0)) :)
  have h10 : I _ a10 b10 := id (I.sq h9 :)
  have h11 : I _ a11 b11 := id (I.sub x1 (I.c (NX 1 1)) :)
  have h12 : I _ a12 b12 := id (I.sq h11 :)
  have h13 : I _ a13 b13 := id (I.add h10 h12 :)
  have h14 : I _ a14 b14 := id (I.sub x2 (I.c (NX 1 2)) :)
  have h15 : I _ a15 b15 := id (I.sq h14 :)
  have h16 : I _ a16 b16 := id (I.add h13 h15 :)
  have h17 : I _ a17 b17 := id (I.rt h16 :)
  have h18 : I _ a18 b18 := id (I.sub x0 (I.c (NX 2 0)) :)
  have h19 : I _ a19 b19 := id (I.sq h18 :)
  have h20 : I _ a20 b20 := id (I.sub x1 (I.c (NX 2 1)) :)
  have h21 : I _ a21 b21 := id (I.sq h20 :)
  have h22 : I _ a22 b22 := id (I.add h19 h21 :)
  have h23 : I _ a23 b23 := id (I.sub x2 (I.c (NX 2 2)) :)
  have h24 : I _ a24 b24 := id (I.sq h23 :)
  have h25 : I _ a25 b25 := id (I.add h22 h24 :)
  have h26 : I _ a26 b26 := id (I.rt h25 :)
  have h27 : I _ a27 b27 := id (I.sub x0 (I.c (NX 3 0)) :)
  have h28 : I _ a28 b28 := id (I.sq h27 :)
  have h29 : I _ a29 b29 := id (I.sub x1 (I.c (NX 3 1)) :)
  have h30 : I _ a30 b30 := id (I.sq h29 :)
  have h31 : I _ a31 b31 := id (I.add h28 h30 :)
  have h32 : I _ a32 b32 := id (I.sub x2 (I.c (NX 3 2)) :)
  have h33 : I _ a33 b33 := id (I.sq h32 :)
  have h34 : I _ a34 b34 := id (I.add h31 h33 :)
  have h35 : I _ a35 b35 := id (I.rt h34 :)
  have h36 : I _ a36 b36 := id (I.iv h8 :)
  have h37 : I _ a37 b37 := id (I.iv h17 :)
  have h38 : I _ a38 b38 := id (I.iv h26 :)
  have h39 : I _ a39 b39 := id (I.iv h35 :)
  have h40 : I _ a40 b40 := id (I.sub x0 (I.c (P 10)) :)
  have h41 : I _ a41 b41 := id (I.sub x1 (I.c (P 11)) :)
  have h42 : I _ a42 b42 := id (I.sub x2 (I.c (P 12)) :)
  have h43 : I _ a43 b43 := id (I.sq h40 :)
  have h44 : I _ a44 b44 := id (I.sc (P 7) h43 :)
  have h45 : I _ a45 b45 := id (I.add (I.c (P 4)) h44 :)
  have h46 : I _ a46 b46 := id (I.mul h43 h45 :)
  have h47 : I _ a47 b47 := id (I.sq h41 :)
  have h48 : I _ a48 b48 := id (I.sc (P 8) h47 :)
  have h49 : I _ a49 b49 := id (I.add (I.c (P 5)) h48 :)
  have h50 : I _ a50 b50 := id (I.mul h47 h49 :)
  have h51 : I _ a51 b51 := id (I.add h46 h50 :)
  have h52 : I _ a52 b52 := id (I.sq h42 :)
  have h53 : I _ a53 b53 := id (I.sc (P 9) h52 :)
  have h54 : I _ a54 b54 := id (I.add (I.c (P 6)) h53 :)
  have h55 : I _ a55 b55 := id (I.mul h52 h54 :)
  have h56 : I _ a56 b56 := id (I.add h51 h55 :)
  have h57 : I _ a57 b57 := id (I.neg h56 :)
  have h58 : I _ a58 b58 := id (I.exp h57 :)
  have h59 : I _ a59 b59 := id (I.sc (P 0) h58 :)
  have h60 : I _ a60 b60 := id (I.sq h59 :)
  have h61 : I _ a61 b61 := id (I.sub (I.c (1:ℝ)) h60 :)
  have h62 : I _ a62 b62 := id (I.sc ((4:ℝ)*(P 7)) h43 :)
  have h63 : I _ a63 b63 := id (I.add (I.c ((2:ℝ)*(P 4))) h62 :)
  have h64 : I _ a64 b64 := id (I.mul h40 h63 :)
  have h65 : I _ a65 b65 := id (I.sc ((4:ℝ)*(P 8)) h47 :)
  have h66 : I _ a66 b66 := id (I.add (I.c ((2:ℝ)*(P 5))) h65 :)
  have h67 : I _ a67 b67 := id (I.mul h41 h66 :)
  have h68 : I _ a68 b68 := id (I.sc ((4:ℝ)*(P 9)) h52 :)
  have h69 : I _ a69 b69 := id (I.add (I.c ((2:ℝ)*(P 6))) h68 :)
  have h70 : I _ a70 b70 := id (I.mul h42 h69 :)
  have h71 : I _ a71 b71 := id (I.sc ((12:ℝ)*(P 7)) h43 :)
  have h72 : I _ a72 b72 := id (I.add (I.c ((2:ℝ)*(P 4))) h71 :)
  have h73 : I _ a73 b73 := id (I.sc ((12:ℝ)*(P 8)) h47 :)
  have h74 : I _ a74 b74 := id (I.add (I.c ((2:ℝ)*(P 5))) h73 :)
  have h75 : I _ a75 b75 := id (I.sc ((12:ℝ)*(P 9)) h52 :)
  have h76 : I _ a76 b76 := id (I.add (I.c ((2:ℝ)*(P 6))) h75 :)
  have h77 : I _ a77 b77 := id (I.sc (-(P 33)) h8 :)
  have h78 : I _ a78 b78 := id (I.exp h77 :)
  have h79 : I _ a79 b79 := id (I.sc (P 29) h78 :)
  have h80 : I _ a80 b80 := id (I.sc (-(P 34)) h17 :)
  have h81 : I _ a81 b81 := id (I.exp h80 :)
  have h82 : I _ a82 b82 := id (I.sc (P 30) h81 :)
  have h83 : I _ a83 b83 := id (I.sc (-(P 35)) h26 :)
  have h84 : I _ a84 b84 := id (I.exp h83 :)
  have h85 : I _ a85 b85 := id (I.sc (P 31) h84 :)
  have h86 : I _ a86 b86 := id (I.sc (-(P 36)) h35 :)
  … (18 more lines like those above)
  have h105 : I _ a105 b105 := id (I.mul h0 h36 :)
  have h106 : I _ a106 b106 := id (I.un h105 h8 (ab x (C 0) 0) :)
  have h107 : I _ a107 b107 := id (I.mul h89 h106 :)
  have h108 : I _ a108 b108 := id (I.mul h9 h37 :)
  have h109 : I _ a109 b109 := id (I.un h108 h17 (ab x (C 1) 0) :)
  have h110 : I _ a110 b110 := id (I.mul h90 h109 :)
  have h111 : I _ a111 b111 := id (I.add h107 h110 :)
  have h112 : I _ a112 b112 := id (I.mul h18 h38 :)
  have h113 : I _ a113 b113 := id (I.un h112 h26 (ab x (C 2) 0) :)
  have h114 : I _ a114 b114 := id (I.mul h91 h113 :)
  have h115 : I _ a115 b115 := id (I.add h111 h114 :)
  have h116 : I _ a116 b116 := id (I.mul h27 h39 :)
  … (48 more lines like those above)
  have h165 : I _ a165 b165 := id (I.sc (P 3) h60 :)
  have h166 : I _ a166 b166 := id (I.add (I.c (1:ℝ)) h165 :)
  have h167 : I _ a167 b167 := id (I.inv h166 g0 :)
  have h168 : I _ a168 b168 := id (I.sc (P 2) h167 :)
  have h169 : I _ a169 b169 := id (I.add h168 (I.c (P 40)) :)
  have h170 : I _ a170 b170 := id (I.sqrt h169 :)
  have h171 : I _ a171 b171 := id (I.inv h170 g1 :)
  have h172 : I _ a172 b172 := id (I.sq h171 :)
  have h173 : I _ a173 b173 := id (I.sub x0 (I.c (P 43)) :)
  have h174 : I _ a174 b174 := id (I.sq h173 :)
  have h175 : I _ a175 b175 := id (I.sub x1 (I.c (P 44)) :)
  have h176 : I _ a176 b176 := id (I.sq h175 :)
  have h177 : I _ a177 b177 := id (I.add h174 h176 :)
  have h178 : I _ a178 b178 := id (I.sub x2 (I.c (0:ℝ)) :)
  have h179 : I _ a179 b179 := id (I.sq h178 :)
  have h180 : I _ a180 b180 := id (I.add h177 h179 :)
  have h181 : I _ a181 b181 := id (I.rt h180 :)
  have h182 : I _ a182 b182 := id (I.sq h181 :)
  have h183 : I _ a183 b183 := id (I.mul h172 h182 :)
  have h184 : I _ a184 b184 := id (I.sc cpi h171 :)
  have h185 : I _ a185 b185 := id (I.boys h183 :)
  have h186 : I _ a186 b186 := id (I.mul h184 h185 :)
  have h187 : I _ a187 b187 := id (I.sc (P 37) h186 :)
  have h188 : I _ a188 b188 := id (I.add h168 (I.c (P 41)) :)
  have h189 : I _ a189 b189 := id (I.sqrt h188 :)
  have h190 : I _ a190 b190 := id (I.inv h189 g2 :)
  have h191 : I _ a191 b191 := id (I.sq h190 :)
  have h192 : I _ a192 b192 := id (I.sub x0 (I.c (P 45)) :)
  have h193 : I _ a193 b193 := id (I.sq h192 :)
  have h194 : I _ a194 b194 := id (I.sub x1 (I.c (P 46)) :)
  have h195 : I _ a195 b195 := id (I.sq h194 :)
  have h196 : I _ a196 b196 := id (I.add h193 h195 :)
  have h197 : I _ a197 b197 := id (I.add h196 h179 :)
  have h198 : I _ a198 b198 := id (I.rt h197 :)
  have h199 : I _ a199 b199 := id (I.sq h198 :)
  have h200 : I _ a200 b200 := id (I.mul h191 h199 :)
  have h201 : I _ a201 b201 := id (I.sc cpi h190 :)
  have h202 : I _ a202 b202 := id (I.boys h200 :)
  have h203 : I _ a203 b203 := id (I.mul h201 h202 :)
  have h204 : I _ a204 b204 := id (I.sc (P 38) h203 :)
  have h205 : I _ a205 b205 := id (I.add h187 h204 :)
  have h206 : I _ a206 b206 := id (I.add h168 (I.c (P 42)) :)
  have h207 : I _ a207 b207 := id (I.sqrt h206 :)
  have h208 : I _ a208 b208 := id (I.inv h207 g3 :)
  have h209 : I _ a209 b209 := id (I.sq h208 :)
  have h210 : I _ a210 b210 := id (I.sub x0 (I.c (P 47)) :)
  have h211 : I _ a211 b211 := id (I.sq h210 :)
  have h212 : I _ a212 b212 := id (I.sub x1 (I.c (P 48)) :)
  have h213 : I _ a213 b213 := id (I.sq h212 :)
  have h214 : I _ a214 b214 := id (I.add h211 h213 :)
  have h215 : I _ a215 b215 := id (I.add h214 h179 :)
  have h216 : I _ a216 b216 := id (I.rt h215 :)
  have h217 : I _ a217 b217 := id (I.sq h216 :)
  have h218 : I _ a218 b218 := id (I.mul h209 h217 :)
  have h219 : I _ a219 b219 := id (I.sc cpi h208 :)
  have h220 : I _ a220 b220 := id (I.boys h218 :)
  have h221 : I _ a221 b221 := id (I.mul h219 h220 :)
  have h222 : I _ a222 b222 := id (I.sc (P 39) h221 :)
  have h223 : I _ a223 b223 := id (I.add h205 h222 :)
  have h224 : I _ a224 b224 := id (I.sc ((2:ℝ)*Real.pi) h168 :)
  have h225 : I _ a225 b225 := id (I.sqrt h224 :)
  have h226 : I _ a226 b226 := id (I.inv h225 g4 :)
  have h227 : I _ a227 b227 := id (I.sub h223 h226 :)
  have h228 : I _ a228 b228 := id (I.sc (2:ℝ) h120 :)
  have h229 : I _ a229 b229 := id (I.add h64 h228 :)
  have h230 : I _ a230 b230 := id (I.mul h64 h229 :)
  have h231 : I _ a231 b231 := id (I.sub h230 h72 :)
  have h232 : I _ a232 b232 := id (I.sc (2:ℝ) h142 :)
  have h233 : I _ a233 b233 := id (I.add h67 h232 :)
  have h234 : I _ a234 b234 := id (I.mul h67 h233 :)
  have h235 : I _ a235 b235 := id (I.sub h234 h74 :)
  have h236 : I _ a236 b236 := id (I.add h231 h235 :)
  have h237 : I _ a237 b237 := id (I.sc (2:ℝ) h164 :)
  have h238 : I _ a238 b238 := id (I.add h70 h237 :)
  have h239 : I _ a239 b239 := id (I.mul h70 h238 :)
  have h240 : I _ a240 b240 := id (I.sub h239 h76 :)
  have h241 : I _ a241 b241 := id (I.add h236 h240 :)
  have h242 : I _ a242 b242 := id (I.sub h241 (I.c ((0.25:ℝ)*((P 1)^2))) :)
  have h243 : I _ a243 b243 := id (I.mul h60 h242 :)
  have h244 : I _ a244 b244 := id (I.sc ((7:ℝ)*(P 19)) h99 :)
  have h245 : I _ a245 b245 := id (I.add (I.c ((3:ℝ)*(P 16))) h244 :)
  … (27 more lines like those above)
  have h273 : I _ a273 b273 := id (I.add h243 h272 :)
  have h274 : I _ a274 b274 := id (I.sc (0.5:ℝ) h273 :)
  have h275 : I _ a275 b275 := id (I.add h227 h274 :)
  have h276 : I _ a276 b276 := id (I.mul h61 h89 :)
  have h277 : I _ a277 b277 := id (I.sub h276 (I.c (NZ 0)) :)
  have h278 : I _ a278 b278 := id (I.mul h60 (I.c (P 1)) :)
  have h279 : I _ a279 b279 := id (I.add h277 h278 :)
  have h280 : I _ a280 b280 := id (I.mul h279 h36 :)
  have h281 : I _ a281 b281 := id (I.mul h61 h90 :)
  have h282 : I _ a282 b282 := id (I.sub h281 (I.c (NZ 1)) :)
  have h283 : I _ a283 b283 := id (I.mul h282 h37 :)
  have h284 : I _ a284 b284 := id (I.mul h61 h91 :)
  have h285 : I _ a285 b285 := id (I.sub h284 (I.c (NZ 2)) :)
  have h286 : I _ a286 b286 := id (I.mul h285 h38 :)
  have h287 : I _ a287 b287 := id (I.mul h61 h92 :)
  have h288 : I _ a288 b288 := id (I.sub h287 (I.c (NZ 3)) :)
  have h289 : I _ a289 b289 := id (I.mul h288 h39 :)
  have fin := (sub_pos.1 gg).le.trans (add_le_add (add_le_add (add_le_add (add_le_add h275.1 (I.dv h279 h8 h280 g5 (n 0))) (I.dv h282 h17 h283 g6 (n 1))) (I.dv h285 h26 h286 g7 (n 2))) (I.dv h288 h35 h289 g8 (n 3)))
  simp only [EE,R,U,G,co,w,ch,sb,nrr,Fin.sum_univ_three,Fin.sum_univ_four]
  exact fin
lemma I.sp {x a b:ℝ} (h:I x a b) : I x a ((a+b)/2) ∨ I x ((a+b)/2) b := (le_total x _).imp (⟨h.1,·⟩) (⟨·,h.2⟩)
lemma tree (x:Space) (r:x∈region) (n:∀ a,0<rr x (C a)) (d:ℕ) : ∀ l0 u0 l1 u1 l2 u2,I (x 0) l0 u0 → I (x 1) l1 u1 → I (x 2) l2 u2 → bad d l0 u0 l1 u1 l2 u2=0 → P 49≤EE x := by
  induction d with
  --> ⊢ ∀ (l0 u0 l1 u1 l2 u2 : ℝ), I (x.ofLp 0) l0 u0 → I (x.ofLp 1) l1 u1 → I (x.ofLp 2) l2 u2 → bad 0 l0 u0 l1 u1 l2 u2 = 0 → P 49 ≤ EE x
  | zero => intro l0 u0 l1 u1 l2 u2 _ _ _ h; rw [bad] at h; /-> l0 u0 l1 u1 l2 u2 : ℝ;  a✝² : I (x.ofLp 0) l0 u0;  a✝¹ : I (x.ofLp 1) l1 u1;  a✝ : I (x.ofLp 2) l2 u2 -/ simp at h
  | succ d ih =>
    --> ih : ∀ (l0 u0 l1 u1 l2 u2 : ℝ), I (x.ofLp 0) l0 u0 → I (x.ofLp 1) l1 u1 → I (x.ofLp 2) l2 u2 → bad d l0 u0 l1 u1 l2 u2 = 0 → P 49 ≤ EE x
    --> ⊢ ∀ (l0 u0 l1 u1 l2 u2 : ℝ), I (x.ofLp 0) l0 u0 → I (x.ofLp 1) l1 u1 → I (x.ofLp 2) l2 u2 → bad (d + 1) l0 u0 l1 u1 l2 u2 = 0 → P 49 ≤ EE x
    intro l0 u0 l1 u1 l2 u2 a b c h
    --> l0 u0 l1 u1 l2 u2 : ℝ;  a : I (x.ofLp 0) l0 u0;  b : I (x.ofLp 1) l1 u1;  c : I (x.ofLp 2) l2 u2
    --> h : bad (d + 1) l0 u0 l1 u1 l2 u2 = 0
    rw [bad,if_neg (Nat.succ_ne_zero d)] at h
    split_ifs at h with p q
    --> p : 1.00000001 < sql l0 u0 / 1.69 + sql l1 u1 / 28.09 + sql l2 u2 / 0.64;  h : 0 = 0
    · have := a.sq.1; have := b.sq.1; have := c.sq.1
      --> this✝¹ : max (max l0 (-u0)) 0 ^ 2 ≤ x.ofLp 0 ^ 2;  this✝ : max (max l1 (-u1)) 0 ^ 2 ≤ x.ofLp 1 ^ 2
      --> this : max (max l2 (-u2)) 0 ^ 2 ≤ x.ofLp 2 ^ 2
      simp only [region,Set.mem_setOf_eq,div_pow] at r
      --> r : x.ofLp 0 ^ 2 / 1.3 ^ 2 + x.ofLp 1 ^ 2 / 5.3 ^ 2 + x.ofLp 2 ^ 2 / 0.8 ^ 2 < 1
      unfold sql at p; norm_num at r p; /-> r : x.ofLp 0 ^ 2 / (169 / 100) + x.ofLp 1 ^ 2 / (2809 / 100) + x.ofLp 2 ^ 2 / (16 / 25) < 1;  p : 100000001 / 100000000 < max (max l0 (-u0)) 0 ^ 2 / (169 / 100) + max (max l1 (-u1)) 0 ^ 2 / (2809 / 100) + max (max l2 (-u2)) 0 ^ 2 / (16 / 25) -/ linarith
    --> p : ¬1.00000001 < sql l0 u0 / 1.69 + sql l1 u1 / 28.09 + sql l2 u2 / 0.64
    --> q : 0 < mg l0 u0 l1 u1 l2 u2;  h : 0 = 0
    · exact cell x n l0 u0 l1 u1 l2 u2 a b c q
    --> p : ¬1.00000001 < sql l0 u0 / 1.69 + sql l1 u1 / 28.09 + sql l2 u2 / 0.64
    --> q : ¬0 < mg l0 u0 l1 u1 l2 u2;  h✝ : (d + 1) % 3 = 0
    --> h : bad (d + 1 - 1) l0 ((l0 + u0) / 2) l1 u1 l2 u2 + bad (d + 1 - 1) ((l0 + u0) / 2) u0 l1 u1 l2 u2 = 0
    · rcases a.sp with a|a
      --> a : I (x.ofLp 0) l0 ((l0 + u0) / 2)
      · exact ih _ _ _ _ _ _ a b c (Nat.add_eq_zero_iff.1 h).1
      --> a : I (x.ofLp 0) ((l0 + u0) / 2) u0
      · exact ih _ _ _ _ _ _ a b c (Nat.add_eq_zero_iff.1 h).2
    --> p : ¬1.00000001 < sql l0 u0 / 1.69 + sql l1 u1 / 28.09 + sql l2 u2 / 0.64
    --> q : ¬0 < mg l0 u0 l1 u1 l2 u2;  h✝¹ : ¬(d + 1) % 3 = 0;  h✝ : (d + 1) % 3 = 1
    --> h : bad (d + 1 - 1) l0 u0 l1 ((l1 + u1) / 2) l2 u2 + bad (d + 1 - 1) l0 u0 ((l1 + u1) / 2) u1 l2 u2 = 0
    · rcases b.sp with b|b
      --> b : I (x.ofLp 1) l1 ((l1 + u1) / 2)
      · exact ih _ _ _ _ _ _ a b c (Nat.add_eq_zero_iff.1 h).1
      --> b : I (x.ofLp 1) ((l1 + u1) / 2) u1
      · exact ih _ _ _ _ _ _ a b c (Nat.add_eq_zero_iff.1 h).2
    --> p : ¬1.00000001 < sql l0 u0 / 1.69 + sql l1 u1 / 28.09 + sql l2 u2 / 0.64
    --> q : ¬0 < mg l0 u0 l1 u1 l2 u2;  h✝¹ : ¬(d + 1) % 3 = 0;  h✝ : ¬(d + 1) % 3 = 1
    --> h : bad (d + 1 - 1) l0 u0 l1 u1 l2 ((l2 + u2) / 2) + bad (d + 1 - 1) l0 u0 l1 u1 ((l2 + u2) / 2) u2 = 0
    · rcases c.sp with c|c
      --> c : I (x.ofLp 2) l2 ((l2 + u2) / 2)
      · exact ih _ _ _ _ _ _ a b c (Nat.add_eq_zero_iff.1 h).1
      --> c : I (x.ofLp 2) ((l2 + u2) / 2) u2
      · exact ih _ _ _ _ _ _ a b c (Nat.add_eq_zero_iff.1 h).2
lemma gex (x o:ℝ) (n:ℕ) (e:(n:ℝ)=8*o) (h:x^2<o^2) : ∃ i<n,I x (gr i o) (gr (i+1) o) := by
  have ⟨a,b⟩ := abs_lt_of_sq_lt_sq' h (by linarith [n.cast_nonneg (α:=ℝ)])
  --> a : -o < x;  b : x < o
  have p : 0≤4*(x+o) := by linarith
  refine ⟨⌊4*(x+o)⌋₊,(Nat.floor_lt p).2 (by linarith),?_,?_⟩ <;> unfold gr <;> push_cast <;> linarith [Nat.floor_le p,Nat.lt_floor_add_one (4*(x+o))]
theorem lower (h:Low.Facts) (c:Chk.Facts) (h1:|P 0|≤1) : AtLeast ((molecule 6 3 nuclei).confine region) (6*P 49-3/4*P 1^2*P 0^2-DD+NR) := by
  have : DD=D := by
    simp only [DD,D,sum_range,sb,sof,EuclideanSpace.real_norm_sq_eq]
    --> ⊢ (∑ i, ∑ i_1, P (37 + ↑i) * (cpi * (1 / √(P (40 + ↑i) + P (40 + ↑i_1))) * boys 0 ((1 / √(P (40 + ↑i) + P (40 + ↑i_1))) ^ 2 * ((P (43 + 2 * ↑i) - P (43 + 2 * ↑i_1)) ^ 2 + (P (44 + 2 * ↑i) - P (44 + 2 * ↑i_1)) ^ 2))) * P (37 + ↑i_1)) / 2 = (∑ x, ∑ x_1, P (37 + ↑x) * (cpi * (1 / √(P (40 + ↑x) + P (40 + ↑x_1))) * boys 0 ((1 / √(P (40 + ↑x) + P (40 + ↑x_1))) ^ 2 * ∑ x_2, (p x - p x_1).ofLp x_2 ^ 2)) * P (37 + ↑x_1)) / 2
    congr 1; refine sum_congr rfl fun a _=>sum_congr rfl fun b _=>?_
    --> a : Fin 3;  x✝¹ : a ∈ univ;  b : Fin 3;  x✝ : b ∈ univ
    --> ⊢ P (37 + ↑a) * (cpi * (1 / √(P (40 + ↑a) + P (40 + ↑b))) * boys 0 ((1 / √(P (40 + ↑a) + P (40 + ↑b))) ^ 2 * ((P (43 + 2 * ↑a) - P (43 + 2 * ↑b)) ^ 2 + (P (44 + 2 * ↑a) - P (44 + 2 * ↑b)) ^ 2))) * P (37 + ↑b) = P (37 + ↑a) * (cpi * (1 / √(P (40 + ↑a) + P (40 + ↑b))) * boys 0 ((1 / √(P (40 + ↑a) + P (40 + ↑b))) ^ 2 * ∑ x, (p a - p b).ofLp x ^ 2)) * P (37 + ↑b)
    simp [Fin.sum_univ_three,p]
  rw [this]; refine low h h1 _ fun x r n=>?_
  --> x : Space;  r : x ∈ region;  n : ∀ (a : ℕ), x ≠ C a
  --> ⊢ P 49 ≤ U x + B x - ∑ a ∈ range 4, NZ a / ‖x - C a‖
  rw [eE x n]
  --> ⊢ P 49 ≤ EE x
  have s := r
  --> s : x ∈ region
  simp only [region,Set.mem_setOf_eq,div_pow] at s; norm_num at s
  --> s : x.ofLp 0 ^ 2 / (169 / 100) + x.ofLp 1 ^ 2 / (2809 / 100) + x.ofLp 2 ^ 2 / (16 / 25) < 1
  have := sq_nonneg (x 0); have := sq_nonneg (x 1); have := sq_nonneg (x 2)
  --> this✝¹ : 0 ≤ x.ofLp 0 ^ 2;  this✝ : 0 ≤ x.ofLp 1 ^ 2;  this : 0 ≤ x.ofLp 2 ^ 2
  obtain ⟨i,hi,a⟩ := gex (x 0) 1.375 11 (by norm_num) (by norm_num; /-> ⊢ x.ofLp 0 ^ 2 < 121 / 64 -/ linarith)
  --> i : ℕ;  hi : i < 11;  a : I (x.ofLp 0) (gr i 1.375) (gr (i + 1) 1.375)
  obtain ⟨j,hj,b⟩ := gex (x 1) 5.5 44 (by norm_num) (by norm_num; /-> ⊢ x.ofLp 1 ^ 2 < 121 / 4 -/ linarith)
  --> j : ℕ;  hj : j < 44;  b : I (x.ofLp 1) (gr j 5.5) (gr (j + 1) 5.5)
  obtain ⟨k,hk,d⟩ := gex (x 2) 0.875 7 (by norm_num) (by norm_num; /-> ⊢ x.ofLp 2 ^ 2 < 49 / 64 -/ linarith)
  --> k : ℕ;  hk : k < 7;  d : I (x.ofLp 2) (gr k 0.875) (gr (k + 1) 0.875)
  exact tree x r (fun a=>nrr _ _ ▸ norm_sub_pos_iff.2 (n a)) 50 _ _ _ _ _ _ a b d (c.1 j hj i hi k hk)
end L
end

-- Module One
def One.Facts : Prop :=
  (∀ «k» : ℕ, «k» < (3 : ℕ) → (∀ «p» : ℕ, «p» < (36 : ℕ) → ((Numerics.«FA» «k» «p») < (Numerics.«FB» «k» «p»)))) ∧
  (∀ «p» : ℕ, «p» < (36 : ℕ) → ((((((max (-(Numerics.«FA» (0 : ℕ) «p»)) (Numerics.«FB» (0 : ℕ) «p»)) ^ (2 : ℕ)) / (1.69 : ℝ)) + (((max (-(Numerics.«FA» (1 : ℕ) «p»)) (Numerics.«FB» (1 : ℕ) «p»)) ^ (2 : ℕ)) / (28.09 : ℝ))) + (((max (-(Numerics.«FA» (2 : ℕ) «p»)) (Numerics.«FB» (2 : ℕ) «p»)) ^ (2 : ℕ)) / (0.64 : ℝ))) < (1 : ℝ))) ∧
  (∀ «s» : ℕ, «s» < (5 : ℕ) → (∀ «k» : ℕ, «k» < (3 : ℕ) → (((Numerics.«GG» «s» «k» (0 : ℕ)) < (-(6 : ℝ))) ∧ (((6 : ℝ) < (Numerics.«GG» «s» «k» (Numerics.«sz» «s»))) ∧ (∀ «a» : ℕ, «a» < (Numerics.«sz» «s») → ((Numerics.«GG» «s» «k» «a») < (Numerics.«GG» «s» «k» («a» + (1 : ℕ))))))))) ∧
  True
section
noncomputable section
namespace L
open QM Numerics Finset
lemma integral_prod_coord (f : Fin 3 → ℝ → ℝ) : ∫ x : Space, ∏ k, f k (x k) = ∏ k, ∫ x, f k x := …  -- left out, as it's much like another proof
def ind (a b x:ℝ) : ℝ := if x∈Set.Ioc a b then 1 else 0
@[fun_prop] lemma inds (a b) : Slow (ind a b) := .of_bounded (Measurable.ite measurableSet_Ioc measurable_const measurable_const) 1 fun x=>by unfold ind; /-> ⊢ |if x ∈ Set.Ioc a b then 1 else 0| ≤ 1 -/ split_ifs <;> simp
def po (d k p:ℕ) (x:ℝ) := ∑ n∈range 7,FE d k p n*x^(n-d)
def pw (d k p:ℕ) (x:ℝ) := ind (FA k p) (FB k p) x*po d k p x
lemma ii (a b c d x) : ind a b x*ind c d x=ind (max a c) (min b d) x := by
  simp only [ind,Set.mem_Ioc]; /-> ⊢ ((if a < x ∧ x ≤ b then 1 else 0) * if c < x ∧ x ≤ d then 1 else 0) = if max a c < x ∧ x ≤ min b d then 1 else 0 -/ grind
lemma mi (d k p q a b) : Integrable (fun x=>pw d k p x*pw d k q x*ind a b x) ∧ ∫ x,pw d k p x*pw d k q x*ind a b x=MI d k p q a b := by
  let l := max (max (FA k p) (FA k q)) a
  let u := min (min (FB k p) (FB k q)) b
  have e (x) : pw d k p x*pw d k q x*ind a b x=(Set.Ioc l (max l u)).indicator (fun x=>po d k p x*po d k q x) x := by
    trans ind l u x*(po d k p x*po d k q x)
    --> ⊢ pw d k p x * pw d k q x * ind a b x = ind l u x * (po d k p x * po d k q x)
    · simp only [l,u,←ii,pw]; /-> ⊢ ind (FA k p) (FB k p) x * po d k p x * (ind (FA k q) (FB k q) x * po d k q x) * ind a b x = ind (FA k p) (FB k p) x * ind (FA k q) (FB k q) x * ind a b x * (po d k p x * po d k q x) -/ ring
    --> ⊢ ind l u x * (po d k p x * po d k q x) = (Set.Ioc l (max l u)).indicator (fun x => po d k p x * po d k q x) x
    · clear_value l u; simp only [ind,Set.indicator_apply,Set.mem_Ioc]; /-> ⊢ (if l < x ∧ x ≤ u then 1 else 0) * (po d k p x * po d k q x) = if l < x ∧ x ≤ max l u then po d k p x * po d k q x else 0 -/ grind
  simp only [e]
  --> ⊢ Integrable (fun x => (Set.Ioc l (max l u)).indicator (fun x => po d k p x * po d k q x) x) volume ∧ ∫ (x : ℝ), (Set.Ioc l (max l u)).indicator (fun x => po d k p x * po d k q x) x = MI d k p q a b
  refine ⟨(integrable_indicator_iff measurableSet_Ioc).2 (Continuous.integrableOn_Ioc (by unfold po; fun_prop)),?_⟩
  --> ⊢ ∫ (x : ℝ), (Set.Ioc l (max l u)).indicator (fun x => po d k p x * po d k q x) x = MI d k p q a b
  rw [integral_indicator measurableSet_Ioc,←intervalIntegral.integral_of_le (le_max_left _ _)]
  --> ⊢ ∫ (x : ℝ) in l..max l u, po d k p x * po d k q x = MI d k p q a b
  simp only [po,sum_mul_sum,MI,PI]
  --> ⊢ ∫ (x : ℝ) in l..max l u, ∑ i ∈ range 7, ∑ j ∈ range 7, FE d k p i * x ^ (i - d) * (FE d k q j * x ^ (j - d)) = ∑ x ∈ range 7, ∑ x_1 ∈ range 7, FE d k p x * FE d k q x_1 * ((max (max (max (FA k p) (FA k q)) a) (min (min (FB k p) (FB k q)) b) ^ (x - d + (x_1 - d) + 1) - max (max (FA k p) (FA k q)) a ^ (x - d + (x_1 - d) + 1)) / (↑(x - d + (x_1 - d)) + 1))
  rw [intervalIntegral.integral_finsetSum fun _ _=>Continuous.intervalIntegrable (by fun_prop) _ _]
  --> ⊢ ∑ i ∈ range 7, ∫ (x : ℝ) in l..max l u, … = …
  refine sum_congr rfl fun n _=>?_
  --> n : ℕ;  x✝ : n ∈ range 7
  --> ⊢ ∫ (x : ℝ) in l..max l u, ∑ j ∈ range 7, FE d k p n * x ^ (n - d) * (FE d k q j * x ^ (j - d)) = ∑ x ∈ range 7, FE d k p n * FE d k q x * ((… ^ (n - d + (x - d) + 1) - max (max (FA k p) (FA k q)) a ^ (n - d + (x - d) + 1)) / (↑(n - d + (x - d)) + 1))
  rw [intervalIntegral.integral_finsetSum fun _ _=>Continuous.intervalIntegrable (by fun_prop) _ _]
  --> ⊢ ∑ i ∈ range 7, ∫ (x : ℝ) in l..max l u, FE d k p n * x ^ (n - d) * (FE d k q i * x ^ (i - d)) = …
  refine sum_congr rfl fun m _=>?_
  --> m : ℕ;  x✝ : m ∈ range 7
  --> ⊢ ∫ (x : ℝ) in l..max l u, FE d k p n * x ^ (n - d) * (FE d k q m * x ^ (m - d)) = FE d k p n * FE d k q m * ((… ^ (n - d + (m - d) + 1) - max (max (FA k p) (FA k q)) a ^ (n - d + (m - d) + 1)) / (↑(n - d + (m - d)) + 1))
  simp only [show ∀ a b c e:ℝ,a*b^(n-d)*(c*e)=a*c*(b^(n-d)*e) from fun _ _ _ _=>mul_mul_mul_comm ..,←pow_add,intervalIntegral.integral_const_mul,integral_pow]; /-> ⊢ FE d k p n * FE d k q m * ((max l u ^ (n - d + (m - d) + 1) - l ^ (n - d + (m - d) + 1)) / (↑(n - d + (m - d)) + 1)) = … -/ rfl
lemma ov (d k p q) : ∫ x,pw d k p x*pw d k q x=OV d k p q := by
  rw [OV,←(mi ..).2]; congr 1; ext x; unfold pw ind; /-> x : ℝ  ⊢ (if x ∈ Set.Ioc (FA k p) (FB k p) then 1 else 0) * po d k p x * ((if x ∈ Set.Ioc (FA k q) (FB k q) then 1 else 0) * po d k q x) = (if x ∈ Set.Ioc (FA k p) (FB k p) then 1 else 0) * po d k p x * ((if x ∈ Set.Ioc (FA k q) (FB k q) then 1 else 0) * po d k q x) * if x ∈ Set.Ioc (FA k p) (FB k p) then 1 else 0 -/ split_ifs <;> simp
lemma pz (k p) : po 0 k p (FA k p)=0 ∧ po 0 k p (FB k p)=0 := by
  constructor <;> simp [po,FE,FC,sum_range_succ] <;> ring
lemma pcl (h:One.Facts) (k:Fin 3) {p} (hp:p<36) (x) : pw 0 k p x=po 0 k p ((FA k p+FB k p+|x-FA k p| - |x-FB k p|)/2) := by
  have := h.1 k k.2 p hp
  --> this : FA (↑k) p < FB (↑k) p
  unfold pw ind; split_ifs with c <;> simp only [Set.mem_Ioc] at c
  --> c : FA (↑k) p < x ∧ x ≤ FB (↑k) p
  --> ⊢ 1 * po 0 (↑k) p x = po 0 (↑k) p ((FA (↑k) p + FB (↑k) p + |x - FA (↑k) p| - |x - FB (↑k) p|) / 2)
  · rw [one_mul]; congr 1; /-> ⊢ x = (FA (↑k) p + FB (↑k) p + |x - FA (↑k) p| - |x - FB (↑k) p|) / 2 -/ grind
  --> c : ¬(FA (↑k) p < x ∧ x ≤ FB (↑k) p)
  --> ⊢ 0 * po 0 (↑k) p x = po 0 (↑k) p ((FA (↑k) p + FB (↑k) p + |x - FA (↑k) p| - |x - FB (↑k) p|) / 2)
  · rw [zero_mul]; by_cases d:x ≤ FA k p
    --> d : x ≤ FA (↑k) p
    --> ⊢ 0 = po 0 (↑k) p ((FA (↑k) p + FB (↑k) p + |x - FA (↑k) p| - |x - FB (↑k) p|) / 2)
    · refine (pz k p).1.symm.trans ?_; congr 1; /-> ⊢ FA (↑k) p = (FA (↑k) p + FB (↑k) p + |x - FA (↑k) p| - |x - FB (↑k) p|) / 2 -/ grind
    --> d : ¬x ≤ FA (↑k) p
    --> ⊢ 0 = po 0 (↑k) p ((FA (↑k) p + FB (↑k) p + |x - FA (↑k) p| - |x - FB (↑k) p|) / 2)
    · refine (pz k p).2.symm.trans ?_; congr 1; /-> ⊢ FB (↑k) p = (FA (↑k) p + FB (↑k) p + |x - FA (↑k) p| - |x - FB (↑k) p|) / 2 -/ grind
lemma pwd (k p x) (a:x≠FA k p) (b:x≠FB k p) : HasDerivAt (pw 0 k p) (pw 1 k p x) x := by
  have d : HasDerivAt (po 0 k p) (po 1 k p x) x := HasDerivAt.fun_sum fun n _=>((hasDerivAt_pow n x).const_mul (FE 0 k p n)).congr_deriv (by unfold FE; /-> n : ℕ;  x✝ : n ∈ range 7  ⊢ FC k p n * ↑n ^ 0 * (↑n * x ^ (n - 1)) = FC k p n * ↑n ^ 1 * x ^ (n - 1) -/ ring)
  refine (d.const_mul (ind (FA k p) (FB k p) x)).congr_of_eventuallyEq ?_
  --> ⊢ pw 0 k p =ᶠ[nhds x] fun y => ind (FA k p) (FB k p) x * po 0 k p y
  have e (c:ℝ) (n:x≠c) : ∀ᶠ y in nhds x,(y ≤ c ↔ x ≤ c) := by
    rcases n.lt_or_gt with n|n
    --> n : x < c
    · filter_upwards [eventually_lt_nhds n] with y h; /-> y : ℝ;  h : y < c -/ simp [h.le,n.le]
    --> n : c < x
    · filter_upwards [eventually_gt_nhds n] with y h; /-> y : ℝ;  h : c < y -/ simp [h.not_ge,n.not_ge]
  filter_upwards [e _ a,e _ b] with y a b
  --> y : ℝ;  a : y ≤ FA k p ↔ x ≤ FA k p;  b : y ≤ FB k p ↔ x ≤ FB k p
  --> ⊢ pw 0 k p y = ind (FA k p) (FB k p) x * po 0 k p y
  simp only [pw,ind,Set.mem_Ioc,←not_le,a,b]
def bs (p:ℕ) (x:Space) := ∏ k:Fin 3,pw 0 k p (x k)
lemma bin (h:One.Facts) {p} (hp:p<36) {x} (n:bs p x≠0) : x∈region := by
  have e (k:Fin 3) : I (x k) (FA k p) (FB k p) := by
    have := left_ne_zero_of_mul (prod_ne_zero_iff.1 n k (mem_univ _))
    --> this : ind (FA (↑k) p) (FB (↑k) p) (x.ofLp k) ≠ 0
    simp [ind] at this; /-> this : FA (↑k) p < x.ofLp k ∧ x.ofLp k ≤ FB (↑k) p -/ exact ⟨this.1.le,this.2⟩
  have a := (e 0).sq.2; have b := (e 1).sq.2; have c := (e 2).sq.2; have d := h.2.1 p hp
  --> a : x.ofLp 0 ^ 2 ≤ max (-FA (↑0) p) (FB (↑0) p) ^ 2
  --> b : x.ofLp 1 ^ 2 ≤ max (-FA (↑1) p) (FB (↑1) p) ^ 2
  --> c : x.ofLp 2 ^ 2 ≤ max (-FA (↑2) p) (FB (↑2) p) ^ 2
  --> d : max (-FA 0 p) (FB 0 p) ^ 2 / 1.69 + max (-FA 1 p) (FB 1 p) ^ 2 / 28.09 + max (-FA 2 p) (FB 2 p) ^ 2 / 0.64 < 1
  simp only [region,Set.mem_setOf_eq,div_pow]; norm_num at a b c d ⊢; /-> a : x.ofLp 0 ^ 2 ≤ max (-FA 0 p) (FB 0 p) ^ 2;  b : x.ofLp 1 ^ 2 ≤ max (-FA 1 p) (FB 1 p) ^ 2;  c : x.ofLp 2 ^ 2 ≤ max (-FA 2 p) (FB 2 p) ^ 2;  d : max (-FA 0 p) (FB 0 p) ^ 2 / (169 / 100) + max (-FA 1 p) (FB 1 p) ^ 2 / (2809 / 100) + max (-FA 2 p) (FB 2 p) ^ 2 / (16 / 25) < 1  ⊢ x.ofLp 0 ^ 2 / (169 / 100) + x.ofLp 1 ^ 2 / (2809 / 100) + x.ofLp 2 ^ 2 / (16 / 25) < 1 -/ linarith
lemma rb {x:Space} (r:x∈region) : ‖x‖<6 := by
  have := EuclideanSpace.real_norm_sq_eq x
  --> this : ‖x‖ ^ 2 = ∑ i, x.ofLp i ^ 2
  simp only [region,Set.mem_setOf_eq,div_pow,Fin.sum_univ_three] at r this; norm_num at r
  --> this : ‖x‖ ^ 2 = x.ofLp 0 ^ 2 + x.ofLp 1 ^ 2 + x.ofLp 2 ^ 2
  --> r : x.ofLp 0 ^ 2 / (169 / 100) + x.ofLp 1 ^ 2 / (2809 / 100) + x.ofLp 2 ^ 2 / (16 / 25) < 1
  nlinarith [sq_nonneg (x 0),sq_nonneg (x 2)]
lemma bt (h:One.Facts) (p) (hp:p<36) : Trial (bs p) := by
  have t : Tempered (bs p) := by unfold bs; simp only [pcl h _ hp,po]; /-> ⊢ Tempered fun x => ∏ k, ∑ n ∈ range 7, FE 0 (↑k) p n * ((FA (↑k) p + FB (↑k) p + |x.ofLp k - FA (↑k) p| - |x.ofLp k - FB (↑k) p|) / 2) ^ (n - 0) -/ fun_prop
  let b : ContDiffBump (0:Space) := ⟨6,7,by norm_num,by norm_num⟩
  have u : Trial b := Test.trial ⟨b.contDiff,b.hasCompactSupport⟩
  have : bs p=fun x=>bs p x*b x := by
    ext x; by_cases n:bs p x=0
    --> x : Space;  n : bs p x = 0  ⊢ bs p x = bs p x * ↑b x
    · simp [n]
    --> x : Space;  n : ¬bs p x = 0  ⊢ bs p x = bs p x * ↑b x
    · rw [b.one_of_mem_closedBall (by simpa using (rb (bin h hp n)).le),mul_one]
  rw [this]; generalize (⇑b)=c at u; /-> c : Space → ℝ;  u : Trial c  ⊢ Trial fun x => bs p x * c x -/ fun_prop
lemma bd (h:One.Facts) {p} (hp:p<36) (j:Fin 3) : ∀ᵐ x:Space,pd (unit j) (bs p) x=∏ k:Fin 3,pw (if k=j then 1 else 0) k p (x k) := by
  obtain ⟨K,l⟩ := (bt h p hp).lipschitz
  --> K : NNReal;  l : LipschitzWith K (bs p)
  have n (c:ℝ) : ∀ᵐ x:Space,x j≠c := (PiLp.volume_preserving_ofLp (Fin 3)).quasiMeasurePreserving.ae (Measure.ae_eval_ne (fun _:Fin 3=>(volume:Measure ℝ)) j c)
  filter_upwards [l.ae_differentiableAt,n (FA j p),n (FB j p)] with x d a b
  --> x : Space;  d : DifferentiableAt ℝ (bs p) x;  a : x.ofLp j ≠ FA (↑j) p;  b : x.ofLp j ≠ FB (↑j) p
  apply pd_of_line d
  --> ⊢ HasDerivAt (fun t => bs p (x + t • unit j)) (∏ k, pw (if k = j then 1 else 0) (↑k) p (x.ofLp k)) 0
  have := (HasDerivAt.comp_const_add (x j) 0 (by simpa using pwd j p _ a b : HasDerivAt (pw 0 j p) (pw 1 j p (x j)) (x j+0))).mul_const (∏ k∈univ.erase j,pw 0 k.1 p (x k))
  --> this : HasDerivAt (fun y => pw 0 (↑j) p (x.ofLp j + y) * ∏ k ∈ univ.erase j, pw 0 (↑k) p (x.ofLp k)) (pw 1 (↑j) p (x.ofLp j) * ∏ k ∈ univ.erase j, pw 0 (↑k) p (x.ofLp k)) 0
  refine (this.congr_deriv ?_).congr_of_eventuallyEq (.of_forall fun t=>?_)
  --> ⊢ pw 1 (↑j) p (x.ofLp j) * ∏ k ∈ univ.erase j, pw 0 (↑k) p (x.ofLp k) = ∏ k, …
  all_goals
    try simp only [bs]
    rw [←mul_prod_erase univ _ (mem_univ j)]
    exact congrArg₂ _ (by simp [unit]) (prod_congr rfl fun k hk=>by simp [unit,ne_of_mem_erase hk])
lemma bo (p q) : ∫ x,bs p x*bs q x=∏ k∈range 3,OV 0 k p q := by
  simp only [bs,←prod_mul_distrib,prod_range,←ov]; /-> ⊢ ∫ (x : Space), ∏ x_1, pw 0 (↑x_1) p (x.ofLp x_1) * pw 0 (↑x_1) q (x.ofLp x_1) = ∏ i, ∫ (x : ℝ), pw 0 (↑i) p x * pw 0 (↑i) q x -/ exact integral_prod_coord fun k x=>pw 0 k p x*pw 0 k q x
lemma bk (h:One.Facts) {p q} (hp:p<36) (hq:q<36) (j:Fin 3) : ∫ x,pd (unit j) (bs p) x*pd (unit j) (bs q) x=∏ k∈range 3,OV (if k=j.1 then 1 else 0) k p q := by
  simp only [prod_range,←ov,Fin.val_inj]; rw [←integral_prod_coord]
  --> ⊢ … = ∫ (x : Space), ∏ k, pw (if k = j then 1 else 0) (↑k) p (x.ofLp k) * pw (if k = j then 1 else 0) (↑k) q (x.ofLp k)
  apply integral_congr_ae; filter_upwards [bd h hp j,bd h hq j] with x a b; /-> x : Space;  a : pd (unit j) (bs p) x = ∏ k, pw (if k = j then 1 else 0) (↑k) p (x.ofLp k);  b : pd (unit j) (bs q) x = ∏ k, pw (if k = j then 1 else 0) (↑k) q (x.ofLp k)  ⊢ pd (unit j) (bs p) x * pd (unit j) (bs q) x = ∏ k, pw (if k = j then 1 else 0) (↑k) p (x.ofLp k) * pw (if k = j then 1 else 0) (↑k) q (x.ofLp k) -/ rw [a,b,prod_mul_distrib]
def st (s k:ℕ) (v:ℕ→ℝ) (x:ℝ) := ∑ a∈range (sz s),v a*ind (GG s k a) (GG s k (a+1)) x
lemma stc (h:One.Facts) {s} (hs:s<5) {x:Space} (r:x∈region) (k:Fin 3) : ∃ a,I (x k) (GG s k a) (GG s k (a+1)) ∧ ∀ v,st s k v (x k)=v a := by
  obtain ⟨l,u,m⟩ := h.2.2.1 s hs k k.2
  --> l : GG s (↑k) 0 < -6;  u : 6 < GG s (↑k) (sz s);  m : ∀ a < sz s, GG s (↑k) a < GG s (↑k) (a + 1)
  have b := abs_lt.1 ((PiLp.norm_apply_le x k).trans_lt (rb r))
  --> b : -6 < x.ofLp k ∧ x.ofLp k < 6
  have mo (a c) (e:a ≤ c) : c ≤ sz s → GG s k a ≤ GG s k c := by
    induction c,e using Nat.le_induction with
    --> ⊢ a ≤ sz s → GG s (↑k) a ≤ GG s (↑k) a
    | base => simp
    --> ih : c ≤ sz s → GG s (↑k) a ≤ GG s (↑k) c  ⊢ c + 1 ≤ sz s → GG s (↑k) a ≤ GG s (↑k) (c + 1)
    | succ c _ ih => exact fun e=>(ih (by omega)).trans (m c e).le
  have ex (n) : x k ≤ GG s k n → ∃ a<n,GG s k a<x k ∧ x k ≤ GG s k (a+1) := by
    induction n with
    --> ⊢ x.ofLp k ≤ GG s (↑k) 0 → ∃ a < 0, GG s (↑k) a < x.ofLp k ∧ x.ofLp k ≤ GG s (↑k) (a + 1)
    | zero => intro e; /-> e : x.ofLp k ≤ GG s (↑k) 0 -/ linarith [b.1]
    | succ n ih =>
      --> ih : x.ofLp k ≤ GG s (↑k) n → ∃ a < n, GG s (↑k) a < x.ofLp k ∧ x.ofLp k ≤ GG s (↑k) (a + 1)
      --> ⊢ x.ofLp k ≤ GG s (↑k) (n + 1) → ∃ a < n + 1, GG s (↑k) a < x.ofLp k ∧ x.ofLp k ≤ GG s (↑k) (a + 1)
      intro e; rcases le_or_gt (x k) (GG s k n) with c|c
      --> e : x.ofLp k ≤ GG s (↑k) (n + 1);  c : x.ofLp k ≤ GG s (↑k) n
      · exact (ih c).imp fun a t=>⟨by omega,t.2⟩
      --> e : x.ofLp k ≤ GG s (↑k) (n + 1);  c : GG s (↑k) n < x.ofLp k
      · exact ⟨n,by omega,c,e⟩
  obtain ⟨a,n,c,d⟩ := ex _ (b.2.trans u).le
  --> a : ℕ;  n : a < sz s;  c : GG s (↑k) a < x.ofLp k;  d : x.ofLp k ≤ GG s (↑k) (a + 1)
  refine ⟨a,⟨c.le,d⟩,fun v=>?_⟩
  --> v : ℕ → ℝ
  rw [st,sum_eq_single_of_mem a (mem_range.2 n)]
  --> ⊢ v a * ind (GG s (↑k) a) (GG s (↑k) (a + 1)) (x.ofLp k) = v a
  · simp [ind,c,d]
  --> ⊢ ∀ b ∈ range (sz s), b ≠ a → v b * ind (GG s (↑k) b) (GG s (↑k) (b + 1)) (x.ofLp k) = 0
  intro e he ne; rw [ind,if_neg,mul_zero]; rintro ⟨y,z⟩
  --> e : ℕ;  he : e ∈ range (sz s);  ne : e ≠ a;  y : GG s (↑k) e < x.ofLp k
  --> z : x.ofLp k ≤ GG s (↑k) (e + 1)  ⊢ False
  rcases ne.lt_or_gt with t|t
  --> t : e < a
  · linarith [mo (e+1) a t n.le]
  --> t : a < e
  · linarith [mo (a+1) e t (mem_range.1 he).le]
def ST (s:ℕ) (v:ℕ→ℕ→ℝ) (x:Space) := ∏ k:Fin 3,st s k (v k) (x k)
@[fun_prop] lemma STs (s v) : Slow (ST s v) := by unfold ST st; /-> ⊢ Slow fun x => ∏ k, ∑ a ∈ range (sz s), v (↑k) a * ind (GG s (↑k) a) (GG s (↑k) (a + 1)) (x.ofLp k) -/ fun_prop
lemma bst (s v p q) (c:q<p+1) : ∫ x,bs p x*bs q x*ST s v x=∏ k∈range 3,∑ a∈range (sz s),v k a*MM s k p q a := by
  simp only [bs,ST,←prod_mul_distrib,prod_range]
  --> ⊢ ∫ (x : Space), ∏ x_1, pw 0 (↑x_1) p (x.ofLp x_1) * pw 0 (↑x_1) q (x.ofLp x_1) * st s (↑x_1) (v ↑x_1) (x.ofLp x_1) = ∏ i, ∑ a ∈ range (sz s), v (↑i) a * MM s (↑i) p q a
  rw [integral_prod_coord fun k x=>pw 0 k p x*pw 0 k q x*st s k (v k) x]
  --> ⊢ ∏ k, ∫ (x : ℝ), pw 0 (↑k) p x * pw 0 (↑k) q x * st s (↑k) (v ↑k) x = …
  refine prod_congr rfl fun k _=>?_
  --> k : Fin 3;  x✝ : k ∈ univ
  --> ⊢ ∫ (x : ℝ), pw 0 (↑k) p x * pw 0 (↑k) q x * st s (↑k) (v ↑k) x = ∑ a ∈ range (sz s), v (↑k) a * MM s (↑k) p q a
  simp only [st,mul_sum,mul_left_comm _ (v _ _)]
  --> ⊢ ∫ (x : ℝ), ∑ x_1 ∈ range (sz s), v (↑k) x_1 * (pw 0 (↑k) p x * pw 0 (↑k) q x * ind (GG s (↑k) x_1) (GG s (↑k) (x_1 + 1)) x) = …
  rw [integral_finsetSum _ fun _ _=>(mi ..).1.const_mul _]
  --> ⊢ ∑ i ∈ range (sz s), ∫ (a : ℝ), v (↑k) i * (pw 0 (↑k) p a * pw 0 (↑k) q a * ind (GG s (↑k) i) (GG s (↑k) (i + 1)) a) = …
  simp only [integral_const_mul,(mi ..).2,MM,if_pos c]
end L
end
end

-- Module Upper
def Upper.Facts : Prop :=
  (∀ «i» : ℕ, «i» < (3 : ℕ) → ((0 : ℝ) < (Numerics.«WW» «i» «i»))) ∧
  (∀ «i» : ℕ, «i» < (1000000 : ℕ) → ((((Numerics.«KR» (0 : ℕ) (Numerics.«rg» «i»)) * (Numerics.«rg» («i» + (1 : ℕ)))) < (1 : ℝ)) ∧ ((Numerics.«rg» («i» + (1 : ℕ))) < ((0.0002 : ℝ) + ((Numerics.«KR» (1 : ℕ) (Numerics.«rg» («i» + (1 : ℕ)))) * ((Numerics.«rg» «i») ^ (2 : ℕ))))))) ∧
  True
section
noncomputable section
namespace L
open QM Numerics Finset
lemma gam (s t) {a b:ℝ} (h:a ≤ b) : ga s t b ≤ ga s t a := by unfold ga; /-> ⊢ Real.exp (-(GT s t ^ 2 * b)) ≤ Real.exp (-(GT s t ^ 2 * a)) -/ gcongr
lemma gap (s t a) : 0 ≤ ga s t a := (Real.exp_pos _).le
lemma gan (s t) (x y:Space) : ga s t (‖x-y‖^2)=∏ k,ga s t ((x k-y k)^2) := by
  simp [ga,←Real.exp_sum,EuclideanSpace.real_norm_sq_eq,mul_sum]
lemma rad (u:Upper.Facts) {r:ℝ} (p:0<r) (b:r ≤ 12) : KR 0 r ≤ 1/r ∧ 1/r ≤ KR 1 r+0.0002*(1/r^2) := by
  have ex (n) : r ≤ rg n → ∃ a<n,rg a ≤ r ∧ r ≤ rg (a+1) := by
    induction n with
    --> ⊢ r ≤ rg 0 → ∃ a < 0, rg a ≤ r ∧ r ≤ rg (a + 1)
    | zero => intro e; norm_num [rg] at e; /-> e : r ≤ 0 -/ linarith
    | succ n ih =>
      --> ih : r ≤ rg n → ∃ a < n, rg a ≤ r ∧ r ≤ rg (a + 1)
      --> ⊢ r ≤ rg (n + 1) → ∃ a < n + 1, rg a ≤ r ∧ r ≤ rg (a + 1)
      intro e; rcases le_total r (rg n) with c|c
      --> e : r ≤ rg (n + 1);  c : r ≤ rg n
      · exact (ih c).imp fun a t=>⟨by omega,t.2⟩
      --> e : r ≤ rg (n + 1);  c : rg n ≤ r
      · exact ⟨n,by omega,c,e⟩
  obtain ⟨a,n,c,d⟩ := ex 1000000 (by norm_num [rg,b])
  --> a : ℕ;  n : a < 1000000;  c : rg a ≤ r;  d : r ≤ rg (a + 1)
  obtain ⟨e,f⟩ := u.2.1 a n
  --> e : KR 0 (rg a) * rg (a + 1) < 1;  f : rg (a + 1) < 2e-4 + KR 1 (rg (a + 1)) * rg a ^ 2
  have z : 0 ≤ rg a := by unfold rg; /-> ⊢ 0 ≤ 12 * (↑a / 1000000) ^ 4 -/ positivity
  have k (s r) : 0 ≤ KR s r := by unfold KR ga; /-> ⊢ 0 ≤ ∑ t ∈ range (nt s), GW s t ^ 2 * Real.exp (-(GT s t ^ 2 * r ^ 2)) -/ positivity
  have m (s) {a b:ℝ} (z:0 ≤ a) (h:a ≤ b) : KR s b ≤ KR s a := by unfold KR ga; /-> ⊢ ∑ t ∈ range (nt s), GW s t ^ 2 * Real.exp (-(GT s t ^ 2 * b ^ 2)) ≤ ∑ t ∈ range (nt s), GW s t ^ 2 * Real.exp (-(GT s t ^ 2 * a ^ 2)) -/ gcongr
  constructor
  --> ⊢ KR 0 r ≤ 1 / r
  · rw [le_div_iff₀ p]; /-> ⊢ KR 0 r * r ≤ 1 -/ exact (mul_le_mul (m 0 z c) d p.le (k _ _)).trans e.le
  --> ⊢ 1 / r ≤ KR 1 r + 2e-4 * (1 / r ^ 2)
  · have := mul_le_mul (m 1 p.le d) (pow_le_pow_left₀ z c 2) (sq_nonneg _) (k _ _)
    --> this : KR 1 (rg (a + 1)) * rg a ^ 2 ≤ KR 1 r * r ^ 2
    field_simp; /-> ⊢ r ≤ r ^ 2 * KR 1 r + 2e-4 -/ linarith
def ob : ℕ→Space→ℝ := combine 36 bs UU
lemma obs (h:One.Facts) (u:Upper.Facts) : Orbitals 3 ob :=
  orbitals_of_gramSchmidt (bt h) SS CC WW (fun p _ q _=>bo p q) (fun j _ i _=>by rw [WW]) (fun i p=>by rw [UU]) u.1
lemma obt (h:One.Facts) (i) : Trial (ob i) := by unfold ob combine; /-> ⊢ Trial fun y => ∑ p ∈ range 36, UU i p * bs p y -/ exact Trial.sum _ fun p hp=>by have := bt h p (mem_range.1 hp); /-> p : ℕ;  hp : p ∈ range 36;  this : Trial (bs p)  ⊢ Trial fun y => UU i p * bs p y -/ fun_prop
def bil (i j:ℕ) (F:ℕ→ℕ→ℝ) := ∑ p∈range 36,∑ q∈range (p+1),cf i j p q*F p q
lemma bilc {i j F G} (h:∀ p q,q<p+1→F p q=G p q) : bil i j F=bil i j G := sum_congr rfl fun p _=>sum_congr rfl fun q m=>by rw [h p q (mem_range.1 m)]
lemma bilm (i j F c) : bil i j F*c=bil i j fun p q=>F p q*c := by simp only [bil,sum_mul,mul_assoc]
lemma bili (i j) (F:ℕ→ℕ→Space→ℝ) (h:∀ p<36,∀ q<36,Integrable (F p q)) : ∫ x,bil i j (fun p q=>F p q x)=bil i j fun p q=>∫ x,F p q x := by
  have a (p) (hp:p∈range 36) (q) (hq:q∈range (p+1)) := (h p (mem_range.1 hp) q (by simp only [mem_range] at hp hq; omega)).const_mul (cf i j p q)
  --> a : ∀ p ∈ range 36, ∀ q ∈ range (p + 1), Integrable (fun x => cf i j p q * F p q x) volume
  unfold bil; rw [integral_finsetSum _ fun p hp=>integrable_finsetSum _ (a p hp)]
  --> ⊢ ∑ i_1 ∈ range 36, ∫ (a : Space), ∑ i_2 ∈ range (i_1 + 1), cf i j i_1 i_2 * F i_1 i_2 a ∂volume = ∑ p ∈ range 36, ∑ q ∈ range (p + 1), cf i j p q * (fun p q => ∫ (x : Space), F p q x) p q
  refine sum_congr rfl fun p hp=>?_
  --> p : ℕ;  hp : p ∈ range 36
  --> ⊢ ∫ (a : Space), ∑ i_1 ∈ range (p + 1), cf i j p i_1 * F p i_1 a ∂volume = …
  rw [integral_finsetSum _ (a p hp)]; /-> ⊢ ∑ i_1 ∈ range (p + 1), ∫ (a : Space), cf i j p i_1 * F p i_1 a ∂volume = … -/ simp only [integral_const_mul]
lemma obb (i j x) : ob i x*ob j x=bil i j fun p q=>bs p x*bs q x := by
  unfold ob combine bil; generalize 36=n
  --> n : ℕ
  --> ⊢ (∑ p ∈ range n, UU i p * bs p x) * ∑ p ∈ range n, UU j p * bs p x = ∑ p ∈ range n, ∑ q ∈ range (p + 1), cf i j p q * (fun p q => bs p x * bs q x) p q
  induction n with
  --> ⊢ (∑ p ∈ range 0, UU i p * bs p x) * ∑ p ∈ range 0, UU j p * bs p x = ∑ p ∈ range 0, …
  | zero => simp
  | succ n ih =>
    --> ih : (∑ p ∈ range n, UU i p * bs p x) * ∑ p ∈ range n, UU j p * bs p x = ∑ p ∈ range n, ∑ q ∈ range (p + 1), cf i j p q * (fun p q => bs p x * bs q x) p q
    --> ⊢ (∑ p ∈ range (n + 1), UU i p * bs p x) * ∑ p ∈ range (n + 1), UU j p * bs p x = ∑ p ∈ range (n + 1), …
    have : ∑ q∈range n,cf i j n q*(bs n x*bs q x)=UU i n*bs n x*(∑ q∈range n,UU j q*bs q x)+UU j n*bs n x*∑ q∈range n,UU i q*bs q x := by
      simp only [mul_sum,←sum_add_distrib]; refine sum_congr rfl fun q m=>?_; rw [cf,if_pos (mem_range.1 m)]; /-> q : ℕ;  m : q ∈ range n  ⊢ (UU i n * UU j q + UU i q * UU j n) * (bs n x * bs q x) = UU i n * bs n x * (UU j q * bs q x) + UU j n * bs n x * (UU i q * bs q x) -/ ring
    simp only [sum_range_succ _ n]; rw [←ih,this,cf,if_neg (lt_irrefl _)]; /-> ⊢ (∑ p ∈ range n, UU i p * bs p x + UU i n * bs n x) * (∑ p ∈ range n, UU j p * bs p x + UU j n * bs n x) = (∑ p ∈ range n, UU i p * bs p x) * ∑ p ∈ range n, UU j p * bs p x + (UU i n * bs n x * ∑ q ∈ range n, UU j q * bs q x + UU j n * bs n x * ∑ q ∈ range n, UU i q * bs q x + (UU i n * UU j n + 0) * (bs n x * bs n x)) -/ ring
lemma ost (h:One.Facts) (i j s v) : ∫ x,ob i x*ob j x*ST s v x=bil i j fun p q=>∏ k∈range 3,∑ a∈range (sz s),v k a*MM s k p q a := by
  simp only [obb,bilm]; rw [bili]
  --> ⊢ (bil i j fun p q => ∫ (x : Space), bs p x * bs q x * ST s v x) = …
  · exact bilc (bst s v)
  --> ⊢ ∀ p < 36, ∀ q < 36, Integrable (fun x => bs p x * bs q x * ST s v x) volume
  · intro p a q b; have := bt h p a; have := bt h q b; /-> p : ℕ;  a : p < 36;  q : ℕ;  b : q < 36;  this✝ : Trial (bs p);  this : Trial (bs q) -/ fun_prop
lemma osum (h:One.Facts) (i j n) (c:ℕ→ℝ) (F:ℕ→Space→ℝ) (w:∀ t,Slow (F t)) : ∫ x,ob i x*ob j x*∑ t∈range n,c t*F t x=∑ t∈range n,c t*∫ x,ob i x*ob j x*F t x := by
  have := obt h
  --> this : ∀ (i : ℕ), Trial (ob i)
  simp only [mul_sum,mul_left_comm _ (c _)]; rw [integral_finsetSum _ fun _ _=>by fun_prop]; /-> ⊢ ∑ i_1 ∈ range n, ∫ (a : Space), c i_1 * (ob i a * ob j a * F i_1 a) = … -/ simp only [integral_const_mul]
def vn (x:Space) := ∑ s∈range 4,NZ s*∑ t∈range (nt 0),GW 0 t^2*ST s (kn s t) x
def we (x y:Space) := ∑ t∈range (nt 1),GW 1 t^2*ST 4 (fun k b=>st 4 k (fun a=>ke t k a b) (x (Fin.ofNat 3 k))) y
lemma fo (k:Fin 3) : Fin.ofNat 3 k=k := by simp
lemma vni (h:One.Facts) : ∑ i∈range 3,∫ x,vn x*(ob i x*ob i x)=∑ s∈range 4,NZ s*VN s := by
  have e (i) : ∫ x,vn x*(ob i x*ob i x)=∑ s∈range 4,NZ s*∑ t∈range (nt 0),GW 0 t^2*∫ x,ob i x*ob i x*ST s (kn s t) x := by
    simp only [mul_comm (vn _)]; unfold vn; rw [osum h _ _ _ _ _ fun _=>by fun_prop]
    --> ⊢ ∑ t ∈ range 4, NZ t * ∫ (x : Space), ob i x * ob i x * ∑ t_1 ∈ range (nt 0), GW 0 t_1 ^ 2 * ST t (kn t t_1) x = …
    refine sum_congr rfl fun s _=>?_; /-> s : ℕ;  x✝ : s ∈ range 4  ⊢ NZ s * ∫ (x : Space), ob i x * ob i x * ∑ t ∈ range (nt 0), GW 0 t ^ 2 * ST s (kn s t) x = … -/ rw [osum h _ _ _ _ _ fun _=>by fun_prop]
  simp only [e,ost h]; rw [sum_comm]; simp only [←mul_sum]; /-> ⊢ (∑ x ∈ range 4, NZ x * ∑ i ∈ range 3, ∑ x_1 ∈ range (nt 0), GW 0 x_1 ^ 2 * bil i i fun p q => ∏ k ∈ range 3, ∑ a ∈ range (sz x), kn x x_1 k a * MM x k p q a) = ∑ s ∈ range 4, NZ s * VN s -/ rfl
lemma wei (h:One.Facts) (i j k l) : ∫ x,∫ y,ob i x*ob j x*(ob k y*ob l y)*we x y=ER i j k l := by
  have e (x) : ∫ y,ob k y*ob l y*we x y=∑ t∈range (nt 1),GW 1 t^2*bil k l fun p q=>ST 4 (CV t p q) x := by
    unfold we; rw [osum h _ _ _ _ _ fun _=>STs _ _]
    --> ⊢ ∑ t ∈ range (nt 1), GW 1 t ^ 2 * ∫ (x_1 : Space), ob k x_1 * ob l x_1 * ST 4 (fun k b => st 4 k (fun a => ke t k a b) (x.ofLp (Fin.ofNat 3 k))) x_1 = …
    refine sum_congr rfl fun t _=>congrArg _ ?_
    --> t : ℕ;  x✝ : t ∈ range (nt 1)
    --> ⊢ ∫ (x_1 : Space), ob k x_1 * ob l x_1 * ST 4 (fun k b => st 4 k (fun a => ke t k a b) (x.ofLp (Fin.ofNat 3 k))) x_1 = bil k l fun p q => ST 4 (CV t p q) x
    rw [ost h]; refine bilc fun p q c=>?_
    --> p q : ℕ;  c : q < p + 1
    --> ⊢ ∏ k ∈ range 3, ∑ a ∈ range (sz 4), st 4 k (fun a_1 => ke t k a_1 a) (x.ofLp (Fin.ofNat 3 k)) * MM 4 k p q a = ST 4 (CV t p q) x
    rw [prod_range]; refine prod_congr rfl fun k _=>?_
    --> k : Fin 3;  x✝ : k ∈ univ
    --> ⊢ ∑ a ∈ range (sz 4), st 4 (↑k) (fun a_1 => ke t (↑k) a_1 a) (x.ofLp (Fin.ofNat 3 ↑k)) * MM 4 (↑k) p q a = st 4 (↑k) (CV t p q ↑k) (x.ofLp k)
    simp only [fo,st,CV,if_pos c,sum_mul,KE,M4]; rw [sum_comm]; /-> ⊢ ∑ y ∈ range (sz 4), ∑ x_1 ∈ range (sz 4), ke t (↑k) y x_1 * ind (GG 4 (↑k) y) (GG 4 (↑k) (y + 1)) (x.ofLp k) * MM 4 (↑k) p q x_1 = ∑ x_1 ∈ range (sz 4), ∑ i ∈ range (sz 4), ke t (↑k) x_1 i * MM 4 (↑k) p q i * ind (GG 4 (↑k) x_1) (GG 4 (↑k) (x_1 + 1)) (x.ofLp k) -/ simp only [mul_right_comm]
  simp only [mul_assoc (ob i _*ob j _),integral_const_mul,e]
  --> ⊢ (∫ (x : Space), ob i x * ob j x * ∑ t ∈ range (nt 1), GW 1 t ^ 2 * bil k l fun p q => ST 4 (CV t p q) x) = ER i j k l
  rw [osum h _ _ _ _ _ fun _=>by unfold bil; /-> ⊢ Slow fun x => ∑ p ∈ range 36, ∑ q ∈ range (p + 1), cf k l p q * (fun p q => ST 4 (CV x✝ p q) x) p q -/ fun_prop]
  --> ⊢ (∑ t ∈ range (nt 1), GW 1 t ^ 2 * ∫ (x : Space), ob i x * ob j x * …) = ER i j k l
  refine sum_congr rfl fun t _=>congrArg _ ?_
  --> t : ℕ;  x✝ : t ∈ range (nt 1)
  --> ⊢ (∫ (x : Space), …) = ∑ r ∈ range 36, ∑ s ∈ range (r + 1), cf k l r s * ∑ p ∈ range 36, ∑ q ∈ range (p + 1), cf i j p q * QQ t r s p q
  have m (c F) : c*bil k l F=bil k l fun p q=>c*F p q := by simp only [mul_comm c,bilm]
  have := obt h
  --> this : ∀ (i : ℕ), Trial (ob i)
  simp only [m]; rw [bili _ _ _ fun _ _ _ _=>by fun_prop]
  --> ⊢ (bil k l fun p q => ∫ (x : Space), ob i x * ob j x * ST 4 (CV t p q) x) = …
  refine bilc fun r s c=>?_
  --> r s : ℕ;  c : s < r + 1  ⊢ ∫ (x : Space), ob i x * ob j x * ST 4 (CV t r s) x = …
  rw [ost h]; refine bilc fun p q d=>?_
  --> p q : ℕ;  d : q < p + 1
  --> ⊢ ∏ k ∈ range 3, ∑ a ∈ range (sz 4), CV t r s k a * MM 4 k p q a = QQ t r s p q
  rw [QQ,if_pos ⟨c,d⟩]; /-> ⊢ … = ∏ k ∈ range 3, ∑ a ∈ range (sz 4), CV t r s k a * M4 k p q a -/ rfl
lemma wes (x y) : we x y=we y x := by
  refine sum_congr rfl fun t _=>congrArg _ (prod_congr rfl fun k _=>?_)
  --> t : ℕ;  x✝¹ : t ∈ range (nt 1);  k : Fin 3;  x✝ : k ∈ univ
  --> ⊢ st 4 (↑k) ((fun k b => st 4 k (fun a => ke t k a b) (x.ofLp (Fin.ofNat 3 k))) ↑k) (y.ofLp k) = st 4 (↑k) ((fun k b => st 4 k (fun a => ke t k a b) (y.ofLp (Fin.ofNat 3 k))) ↑k) (x.ofLp k)
  simp only [fo,st,sum_mul]; rw [sum_comm]
  --> ⊢ ∑ y_1 ∈ range (sz 4), ∑ x_1 ∈ range (sz 4), ke t (↑k) y_1 x_1 * ind (GG 4 (↑k) y_1) (GG 4 (↑k) (y_1 + 1)) (x.ofLp k) * ind (GG 4 (↑k) x_1) (GG 4 (↑k) (x_1 + 1)) (y.ofLp k) = ∑ x_1 ∈ range (sz 4), ∑ i ∈ range (sz 4), ke t (↑k) i x_1 * ind (GG 4 (↑k) i) (GG 4 (↑k) (i + 1)) (y.ofLp k) * ind (GG 4 (↑k) x_1) (GG 4 (↑k) (x_1 + 1)) (x.ofLp k)
  refine sum_congr rfl fun a _=>sum_congr rfl fun b _=>?_
  --> a : ℕ;  x✝¹ : a ∈ range (sz 4);  b : ℕ;  x✝ : b ∈ range (sz 4)
  --> ⊢ ke t (↑k) a b * ind (GG 4 (↑k) a) (GG 4 (↑k) (a + 1)) (x.ofLp k) * ind (GG 4 (↑k) b) (GG 4 (↑k) (b + 1)) (y.ofLp k) = ke t (↑k) b a * ind (GG 4 (↑k) b) (GG 4 (↑k) (b + 1)) (y.ofLp k) * ind (GG 4 (↑k) a) (GG 4 (↑k) (a + 1)) (x.ofLp k)
  rw [mul_right_comm]; /-> ⊢ ke t (↑k) a b * … * … = ke t (↑k) b a * ind (GG 4 (↑k) b) (GG 4 (↑k) (b + 1)) (y.ofLp k) * ind (GG 4 (↑k) a) (GG 4 (↑k) (a + 1)) (x.ofLp k) -/ simp only [ke,neg_sub,max_comm]
lemma wel (h:One.Facts) (u:Upper.Facts) {x y} (a:x∈region) (b:y∈region) (n:x≠y) : 1/‖x-y‖ ≤ we x y+0.0002*(1/‖x-y‖^2) := by
  refine (rad u (norm_sub_pos_iff.2 n) (by linarith [rb a,rb b,norm_sub_le x y])).2.trans (add_le_add (sum_le_sum fun t _=>mul_le_mul_of_nonneg_left ?_ (sq_nonneg _)) le_rfl)
  --> t : ℕ;  x✝ : t ∈ range (nt 1)
  --> ⊢ ga 1 t (‖x - y‖ ^ 2) ≤ ST 4 (fun k b => st 4 k (fun a => ke t k a b) (x.ofLp (Fin.ofNat 3 k))) y
  rw [gan]; refine prod_le_prod (fun _ _=>gap ..) fun k _=>?_
  --> k : Fin 3;  x✝ : k ∈ univ  ⊢ ga 1 t ((x.ofLp k - y.ofLp k) ^ 2) ≤ st 4 (↑k) (… ↑k) (y.ofLp k)
  obtain ⟨i,c,d⟩ := stc h (s:=4) (by simp) a k
  --> i : ℕ;  c : I (x.ofLp k) (GG 4 (↑k) i) (GG 4 (↑k) (i + 1))
  --> d : ∀ (v : ℕ → ℝ), st 4 (↑k) v (x.ofLp k) = v i
  obtain ⟨j,e,f⟩ := stc h (s:=4) (by simp) b k
  --> j : ℕ;  e : I (y.ofLp k) (GG 4 (↑k) j) (GG 4 (↑k) (j + 1))
  --> f : ∀ (v : ℕ → ℝ), st 4 (↑k) v (y.ofLp k) = v j
  simp only [fo,d,f]; /-> ⊢ ga 1 t ((x.ofLp k - y.ofLp k) ^ 2) ≤ ke t (↑k) i j -/ exact gam _ _ (c.sub e).sq.1
lemma vnl (h:One.Facts) (u:Upper.Facts) {x} (a:x∈region) (n:∀ s,x≠C s) : vn x ≤ ∑ s∈range 4,NZ s/‖x-C s‖ := by
  refine sum_le_sum fun s m=>?_
  --> s : ℕ;  m : s ∈ range 4  ⊢ NZ s * ∑ t ∈ range (nt 0), GW 0 t ^ 2 * ST s (kn s t) x ≤ NZ s / ‖x - C s‖
  rw [mem_range] at m
  --> m : s < 4
  have b : C s∈region := by interval_cases s <;> simp [C,NX,region] <;> norm_num
  rw [←mul_one_div]; refine mul_le_mul_of_nonneg_left ?_ (by unfold NZ; /-> ⊢ 0 ≤ if s = 0 then 6 else if s = 1 then 2 else if s = 2 then 2 else 1 -/ split_ifs <;> norm_num)
  --> ⊢ ∑ t ∈ range (nt 0), GW 0 t ^ 2 * ST s (kn s t) x ≤ 1 / ‖x - C s‖
  refine le_trans (sum_le_sum fun t _=>mul_le_mul_of_nonneg_left ?_ (sq_nonneg _)) (rad u (norm_sub_pos_iff.2 (n s)) (by linarith [rb a,rb b,norm_sub_le x (C s)])).1
  --> t : ℕ;  x✝ : t ∈ range (nt 0)  ⊢ ST s (kn s t) x ≤ ga 0 t (‖x - C s‖ ^ 2)
  choose i c d using stc h (s:=s) (by omega) a
  --> i : Fin 3 → ℕ;  c : ∀ (k : Fin 3), I (x.ofLp k) (GG s (↑k) (i k)) (GG s (↑k) (i k + 1))
  --> d : ∀ (k : Fin 3) (v : ℕ → ℝ), st s (↑k) v (x.ofLp k) = v (i k)
  simp only [gan,ST,d]; refine prod_le_prod (fun _ _=>gap ..) fun k _=>?_
  --> k : Fin 3;  x✝ : k ∈ univ  ⊢ kn s t (↑k) (i k) ≤ ga 0 t ((x.ofLp k - (C s).ofLp k) ^ 2)
  rw [show C s k=NX s k by fin_cases k <;> rfl]; /-> ⊢ kn s t (↑k) (i k) ≤ ga 0 t ((x.ofLp k - NX s ↑k) ^ 2) -/ exact gam _ _ ((c k).sub (I.c _)).sq.2
def VV (x:Config 6) := NR+∑ i,-vn (x i)+∑ i,∑ j∈Iio i,we (x i) (x j)
lemma wew (n) (i j:Fin n) : Slow fun x:Config n=>we (x i) (x j) := by unfold we ST st; /-> ⊢ Slow fun x => ∑ t ∈ range (nt 1), GW 1 t ^ 2 * ∏ k, ∑ a ∈ range (sz 4), (fun k b => ∑ a ∈ range (sz 4), (fun a => ke t k a b) a * ind (GG 4 k a) (GG 4 k (a + 1)) ((x i).ofLp (Fin.ofNat 3 k))) (↑k) a * ind (GG 4 (↑k) a) (GG 4 (↑k) (a + 1)) ((x j).ofLp k) -/ fun_prop
@[fun_prop] lemma vns : Slow vn := by unfold vn; /-> ⊢ Slow fun x => ∑ s ∈ range 4, NZ s * ∑ t ∈ range (nt 0), GW 0 t ^ 2 * ST s (kn s t) x -/ fun_prop
theorem upper (h:One.Facts) (u:Upper.Facts) : Regular ((molecule 6 3 nuclei).confine region) ∧ quantity ≤ EU := by
  have o := obs h u
  --> o : Orbitals 3 ob
  obtain ⟨t,pa,no⟩ := occupy_spec (N:=6) o o rfl
  --> t : Trial (occupy 6 3 ob ob);  pa : Pauli 3 (occupy 6 3 ob ob)
  --> no : ∫ (x : Config 6), occupy 6 3 ob ob x ^ 2 = 1
  have ev := (elements_mean (V:=VV) (c:=NR) (v:=fun x=> -vn x) (w:=we) ⟨fun _=>rfl,wes,by fun_prop,fun n i j=>(wew n i j).weight⟩).single o o rfl
  let S0 : Particles 6 := ⟨fun _=>1,fun _=>0,fun _=>True⟩
  have el := elements_form (S:=S0) (c:=0) (v:=fun _=>0) (w:=fun _ _=>0) (fun _=>rfl) ⟨by simp [S0],by simp,by fun_prop,fun _ _ _=>by fun_prop⟩
  --> el : Elements (form S0) 0 (form₁ fun x => 0) fun ρ σ => ∫ (y : Space) (z : Space), ρ y * σ z * 0
  have ek := el.single o o rfl
  have tk : ∑ i∈range 3,form₁ (fun _=>0) (ob i) (ob i)=TK := by
    refine sum_congr rfl fun i _=>?_
    --> i : ℕ;  x✝ : i ∈ range 3
    --> ⊢ form₁ (fun x => 0) (ob i) (ob i) = ∑ p ∈ range 36, ∑ q ∈ range 36, (UU i p * ∑ j ∈ range 3, (∏ k ∈ range 3, OV (if k = j then 1 else 0) k p q) / 2) * UU i q
    rw [ob,el.one_combine (bt h)]; refine sum_congr rfl fun p a=>sum_congr rfl fun q b=>?_
    --> p : ℕ;  a : p ∈ range 36;  q : ℕ;  b : q ∈ range 36
    --> ⊢ UU i p * form₁ (fun x => 0) (bs p) (bs q) * UU i q = …
    rw [mem_range] at a b
    --> a : p < 36;  b : q < 36
    have := bt h p a; have := bt h q b
    --> this✝ : Trial (bs p);  this : Trial (bs q)
    simp only [form₁,zero_mul,add_zero]; rw [integral_finsetSum _ fun _ _=>by fun_prop]
    --> ⊢ (UU i p * ∑ i, ∫ (a : Space), pd (unit i) (bs p) a * pd (unit i) (bs q) a / 2) * UU i q = …
    simp only [integral_div,bk h a b,sum_range]
  --> tk : ∑ i ∈ range 3, form₁ (fun x => 0) (ob i) (ob i) = TK
  have ins (x) (n:occupy 6 3 ob ob x≠0) (i) : x i∈region := by
    by_contra r; apply n
    --> r : x i ∉ region  ⊢ occupy 6 3 ob ob x = 0
    have z (j) : ob j (x i)=0 := sum_eq_zero fun p m=>mul_eq_zero_of_right _ (by_contra fun c=>r (bin h (mem_range.1 m) c))
    unfold occupy slater; rw [Matrix.det_eq_zero_of_row_eq_zero i,zero_div]
    --> ⊢ ∀ (j : Fin 6), Matrix.of (fun i k => sameSpin 3 i k * (fun i => if ↑i < 3 then ob ↑i else ob (↑i - 3)) k (x i)) i j = 0
    intro j; /-> j : Fin 6 -/ simp [ite_apply,z]
  generalize occupy 6 3 ob ob=ψ at *
  --> ψ : Config 6 → ℝ;  t : Trial ψ;  pa : Pauli 3 ψ;  no : ∫ (x : Config 6), ψ x ^ 2 = 1
  --> ins : ∀ (x : Config 6), ψ x ≠ 0 → ∀ (i : Fin 6), x i ∈ region
  have ad := admits_confined t pa ins
  --> ad : Admits (fun φ => Pauli 3 φ ∧ ∀ (x : Config 6), φ x ≠ 0 → ∀ (i : Fin 6), x i ∈ region) ψ
  have rm := regular_molecule 6 3 nuclei
  --> rm : Regular (molecule 6 3 nuclei)
  have re : Regular ((molecule 6 3 nuclei).confine region) := rm.restrict ad (by simp [no]) fun c f g _ _ a b x n=>by
    --> c : ℝ;  f g : Config 6 → ℝ;  x✝¹ : Test f;  x✝ : Test g
    --> a : ∀ (x : Fin 6 → Space), f x ≠ 0 → ∀ (i : Fin 6), x i ∈ region
    --> b : ∀ (x : Fin 6 → Space), g x ≠ 0 → ∀ (i : Fin 6), x i ∈ region;  x : Fin 6 → Space
    --> n : (fun x => c * f x + g x) x ≠ 0  ⊢ ∀ (i : Fin 6), x i ∈ region
    by_cases z:f x=0
    --> z : f x = 0
    · exact b x (by simpa [z] using n)
    --> z : ¬f x = 0
    · exact a x z
  refine ⟨re,re.groundEnergy_le ad (by simp [no]) ?_⟩
  --> ⊢ ((molecule 6 3 nuclei).confine region).energy ψ ≤ EU * ∫ (x : Config 6), ψ x ^ 2
  rw [form_self,energy_eq (S:=S0) (Weight.const 0) t,tk] at ek
  simp only [S0,mul_zero,zero_mul,integral_zero,sub_self,sum_const_zero,mul_one] at ek
  --> ek : ∑ x, (∫ (x_1 : Config 6), gradSqOf x ψ x_1) / 2 + 0 = 0 + TK + TK + (0 + 0 + 0 + 0) / 2
  simp only [Pi.mul_apply,wei h,neg_mul,integral_neg,sum_neg_distrib,vni h] at ev
  --> ev : ∫ (x : Config 6), VV x * (ψ x * ψ x) = NR + -∑ s ∈ range 4, NZ s * VN s + -∑ s ∈ range 4, NZ s * VN s + (∑ x ∈ range 3, ∑ x_1 ∈ range 3, (ER x x x_1 x_1 - ER x x_1 x_1 x) + ∑ x ∈ range 3, ∑ x_1 ∈ range 3, (ER x x x_1 x_1 - ER x x_1 x_1 x) + ∑ x ∈ range 3, ∑ x_1 ∈ range 3, ER x x x_1 x_1 + ∑ x ∈ range 3, ∑ x_1 ∈ range 3, ER x x x_1 x_1) / 2
  simp only [←sq,sum_sub_distrib] at ev
  --> ev : ∫ (x : Config 6), VV x * ψ x ^ 2 = … + (… - ∑ x ∈ range 3, ∑ x_1 ∈ range 3, ER x x_1 x_1 x + (… - ∑ x ∈ range 3, ∑ x_1 ∈ range 3, ER x x_1 x_1 x) + ∑ x ∈ range 3, ∑ x_1 ∈ range 3, ER x x x_1 x_1 + ∑ x ∈ range 3, ∑ x_1 ∈ range 3, ER x x x_1 x_1) / 2
  have ww (i j:Fin 6) : Weight fun x:Config 6=>1/‖x i-x j‖^2 := by fun_prop
  have ha (i j:Fin 6) (n:i≠j) : ∫ x,1/‖x i-x j‖^2*ψ x^2 ≤ 4*∫ x,gradSqOf i ψ x := by
    obtain ⟨F,a⟩ := t.exists_approximates
    --> F : ℕ → Config 6 → ℝ;  a : Approximates F ψ
    exact le_of_tendsto_of_tendsto' (a.value.sq.integral_mul (ww i j)) ((a.gradSqOf i).integral.const_mul 4) fun m=>hardy_pair (a.test m) n
  have hb : ∫ x,∑ i,∑ j∈Iio i,1/‖x i-x j‖^2*ψ x^2 ≤ ∑ i,20*∫ x,gradSqOf i ψ x := by
    rw [integral_finsetSum _ fun _ _=>by fun_prop]; refine sum_le_sum fun i _=>?_
    --> i : Fin 6;  x✝ : i ∈ univ
    --> ⊢ ∫ (a : Config 6), ∑ j < i, 1 / ‖a i - a j‖ ^ 2 * ψ a ^ 2 ≤ 20 * ∫ (x : Config 6), gradSqOf i ψ x
    rw [integral_finsetSum _ fun _ _=>by fun_prop]; refine (sum_le_sum fun j m=>ha i j (mem_Iio.1 m).ne').trans ?_
    --> ⊢ ∑ i_1 < i, 4 * ∫ (x : Config 6), gradSqOf i ψ x ≤ 20 * ∫ (x : Config 6), gradSqOf i ψ x
    have a : 0 ≤ ∫ x,gradSqOf i ψ x := by unfold gradSqOf; /-> ⊢ 0 ≤ ∫ (x : Config 6), ∑ k, pd (unitOf i k) ψ x ^ 2 -/ positivity
    have b : (i.1:ℝ) ≤ 5 := by exact_mod_cast i.is_le
    rw [sum_const,Fin.card_Iio,nsmul_eq_mul]; /-> ⊢ ↑↑i * (4 * ∫ (x : Config 6), gradSqOf i ψ x) ≤ 20 * ∫ (x : Config 6), gradSqOf i ψ x -/ nlinarith only [a,b]
  have w := rm.weight
  --> w : Weight (molecule 6 3 nuclei).potential
  have v : Weight VV := Slow.weight (Slow.add (by fun_prop) (Slow.sum _ fun i _=>Slow.sum _ fun j _=>wew 6 i j))
  have c : ∫ x,(molecule 6 3 nuclei).potential x*ψ x^2 ≤ ∫ x,(VV x*ψ x^2+0.0002*∑ i,∑ j∈Iio i,1/‖x i-x j‖^2*ψ x^2) := by
    refine integral_mono_ae (by fun_prop) (by fun_prop) ?_
    --> ⊢ (fun x => …) ≤ᵐ[volume] fun x => …
    have n : ∀ᵐ y:Space,∀ a,y≠C a := ae_all_iff.2 fun a=>by simp [ae_iff]
    filter_upwards [ae_distinct,ae_all_iff.2 fun i:Fin 6=>ae_particle n i] with x d n
    --> x : Fin 6 → Space;  d : ∀ (i j : Fin 6), i ≠ j → x i ≠ x j;  n : ∀ (i : Fin 6) (a : ℕ), x i ≠ C a
    --> ⊢ (molecule 6 3 nuclei).potential x * ψ x ^ 2 ≤ VV x * ψ x ^ 2 + 2e-4 * ∑ i, ∑ j < i, 1 / ‖x i - x j‖ ^ 2 * ψ x ^ 2
    by_cases o : ψ x=0
    --> o : ψ x = 0
    · simp [o]
    --> o : ¬ψ x = 0
    simp only [←sum_mul]; rw [←mul_assoc,←add_mul]; refine mul_le_mul_of_nonneg_right ?_ (sq_nonneg _)
    --> ⊢ (molecule 6 3 nuclei).potential x ≤ VV x + 2e-4 * ∑ i, ∑ i_1 < i, 1 / ‖x i - x i_1‖ ^ 2
    have a := sum_le_sum (s:=univ) fun i _=>vnl h u (ins x o i) (n i)
    --> a : ∑ i, vn (x i) ≤ ∑ i, ∑ s ∈ range 4, NZ s / ‖x i - C s‖
    have b := sum_le_sum (s:=univ) fun i _=>sum_le_sum (s:=Iio i) fun j m=>wel h u (ins x o i) (ins x o j) (d i j (mem_Iio.1 m).ne')
    --> b : ∑ i, ∑ i_1 < i, 1 / ‖x i - x i_1‖ ≤ ∑ i, ∑ i_1 < i, (we (x i) (x i_1) + 2e-4 * (1 / ‖x i - x i_1‖ ^ 2))
    simp only [VV,molecule,coulomb,nr,nv,sum_sub_distrib,sum_add_distrib,sum_neg_distrib,←mul_sum] at b ⊢
    --> b : ∑ i, ∑ i_1 < i, 1 / ‖x i - x i_1‖ ≤ ∑ x_1, ∑ x_2 < x_1, we (x x_1) (x x_2) + 2e-4 * ∑ i, ∑ i_1 < i, 1 / ‖x i - x i_1‖ ^ 2
    --> ⊢ ∑ x_1, ∑ j < x_1, 1 / ‖x x_1 - x j‖ - ∑ x_1, ∑ a ∈ range 4, NZ a / ‖x x_1 - C a‖ + NR ≤ NR + -∑ x_1, vn (x x_1) + ∑ i, ∑ j < i, we (x i) (x j) + …
    linarith only [a,b]
  rw [integral_add (by fun_prop) (by fun_prop),integral_const_mul] at c
  --> c : … ≤ (∫ (a : Config 6), VV a * ψ a ^ 2) + 2e-4 * ∫ (a : Config 6), ∑ i, ∑ j < i, 1 / ‖a i - a j‖ ^ 2 * ψ a ^ 2
  change (molecule 6 3 nuclei).energy ψ ≤ _
  --> ⊢ (molecule 6 3 nuclei).energy ψ ≤ EU * ∫ (x : Config 6), ψ x ^ 2
  rw [energy_eq w t,no]
  --> ⊢ ∑ i, (∫ (x : Config 6), gradSqOf i ψ x) / (2 * (molecule 6 3 nuclei).mass i) + ∫ (x : Fin 6 → Space), (molecule 6 3 nuclei).potential x * ψ x ^ 2 ≤ EU * 1
  have m (i) : (molecule 6 3 nuclei).mass i=1 := rfl
  simp only [m,mul_one,EU,sum_sub_distrib,←mul_sum,←sum_div] at ek hb ⊢
  --> ek : (∑ i, ∫ (x : Config 6), gradSqOf i ψ x) / 2 + 0 = 0 + TK + TK + (0 + 0 + 0 + 0) / 2
  --> hb : ∫ (x : Config 6), ∑ i, ∑ j < i, 1 / ‖x i - x j‖ ^ 2 * ψ x ^ 2 ≤ 20 * ∑ i, ∫ (x : Config 6), gradSqOf i ψ x
  --> ⊢ (∑ i, ∫ (x : Config 6), gradSqOf i ψ x) / 2 + … ≤ 1.008 * (2 * TK) + NR - 2 * ∑ s ∈ range 4, NZ s * VN s + (2 * ∑ i ∈ range 3, ∑ i_1 ∈ range 3, ER i i i_1 i_1 - ∑ x ∈ range 3, ∑ x_1 ∈ range 3, ER x x_1 x_1 x)
  linarith
end L
end
end

-- Module Last
def Last.Facts : Prop :=
  ((|(Numerics.«P» (0 : ℕ))|) ≤ (1 : ℝ)) ∧
  ((-(47.027 : ℝ)) ≤ ((((((6 : ℝ) * (Numerics.«P» (49 : ℕ))) - ((((3 : ℝ) / (4 : ℝ)) * ((Numerics.«P» (1 : ℕ)) ^ (2 : ℕ))) * ((Numerics.«P» (0 : ℕ)) ^ (2 : ℕ)))) - Numerics.«DD») + Numerics.«NR»))) ∧
  ((Numerics.«EU») < (-(22.884 : ℝ))) ∧
  True
section

end

-- Module Main
theorem Facts.Low (h : _root_.Facts) : Low.Facts :=
  ⟨h.1, trivial⟩
theorem Facts.Chk (h : _root_.Facts) : Chk.Facts :=
  ⟨h.2.1, trivial⟩
theorem Facts.One (h : _root_.Facts) : One.Facts :=
  ⟨h.2.2.1, h.2.2.2.1, h.2.2.2.2.1, trivial⟩
theorem Facts.Upper (h : _root_.Facts) : Upper.Facts :=
  ⟨h.2.2.2.2.2.1, h.2.2.2.2.2.2.1, trivial⟩
theorem Facts.Last (h : _root_.Facts) : Last.Facts :=
  ⟨h.2.2.2.2.2.2.2.1, h.2.2.2.2.2.2.2.2.1, h.2.2.2.2.2.2.2.2.2.1, trivial⟩
section
theorem main : Facts → Claim (-47.027) ∧ ¬Claim (-22.884) := fun h => by
  --> ⊢ Claim (-47.027) ∧ ¬Claim (-22.884)
  have u := L.upper h.One h.Upper
  --> u : QM.Regular ((molecule 6 3 nuclei).confine region) ∧ quantity ≤ Numerics.EU
  exact ⟨le_trans h.Last.2.1 (u.1.le_groundEnergy_iff.2 (L.lower h.Low h.Chk h.Last.1)),not_le.2 (u.2.trans_lt h.Last.2.2.1)⟩
end
```
